# The minimum energy of BeLi⁺ along a stretch: bounds proved in Lean

## Problem

I want rigorous lower and upper bounds on the minimum of E(t) over 4.3 ≤ t ≤ 6.5, in hartree, where E(t) is the ground-state energy of BeLi⁺ (6 electrons). Here t is the distance between the two nuclei, in bohr. The Hamiltonian is the nonrelativistic Coulomb one, with point nuclei clamped at each geometry, and the energy includes their repulsion.

## Result

The exact value is between -22.0734 and -21.9559. The bounds differ by 0.53% of the size of the lower one.

## The claim in Lean 4

```lean
import Mathlib

open MeasureTheory

abbrev Space := EuclideanSpace ℝ (Fin 3)

/-- `N` quantum particles: their masses, their potential energy, and a condition on their wave function. -/
structure Particles (N : ℕ) where
  mass : Fin N → ℝ
  potential : (Fin N → Space) → ℝ
  Allowed : ((Fin N → Space) → ℝ) → Prop

def Particles.IsState {N : ℕ} (S : Particles N) (ψ : (Fin N → Space) → ℝ) : Prop :=
  ContDiff ℝ (⊤ : ℕ∞) ψ ∧ HasCompactSupport ψ ∧ S.Allowed ψ ∧ ∫ x, ψ x ^ 2 = 1

noncomputable def kinetic {N : ℕ} (mass : Fin N → ℝ) (ψ : (Fin N → Space) → ℝ)
    (x : Fin N → Space) : ℝ :=
  ∑ i, ∑ k, fderiv ℝ ψ x (Pi.single i (EuclideanSpace.single k 1)) ^ 2 / (2 * mass i)

noncomputable def Particles.energy {N : ℕ} (S : Particles N) (ψ : (Fin N → Space) → ℝ) : ℝ :=
  ∫ x, (kinetic S.mass ψ x + S.potential x * ψ x ^ 2)

noncomputable def Particles.groundEnergy {N : ℕ} (S : Particles N) : ℝ :=
  sInf (S.energy '' {ψ | S.IsState ψ})

/-- The Pauli principle for electrons, of which the first `up` have spin up and the rest spin down. -/
def Pauli {N : ℕ} (up : ℕ) (ψ : (Fin N → Space) → ℝ) : Prop :=
  ∀ i j : Fin N, i ≠ j → (i.val < up ↔ j.val < up) → ∀ x, ψ (x ∘ Equiv.swap i j) = -ψ x

/-- The Coulomb energy of electrons at `x`, among nuclei given as (charge, position). -/
noncomputable def coulomb {N : ℕ} (nuclei : List (ℝ × Space)) (x : Fin N → Space) : ℝ :=
  ∑ i, ((∑ j ∈ Finset.Iio i, 1 / ‖x i - x j‖) - (nuclei.map fun n => n.1 / ‖x i - n.2‖).sum)

/-- The Coulomb repulsion of the nuclei, with each pair counted once. -/
noncomputable def nuclearRepulsion : List (ℝ × Space) → ℝ
  | [] => 0
  | n :: rest => (rest.map fun m => n.1 * m.1 / ‖n.2 - m.2‖).sum + nuclearRepulsion rest

/-- `N` electrons, `up` of them with spin up, among fixed nuclei. -/
noncomputable def molecule (N up : ℕ) (nuclei : List (ℝ × Space)) : Particles N where
  mass _ := 1
  potential x := coulomb nuclei x + nuclearRepulsion nuclei
  Allowed := Pauli up

/-- The same particles, with a further condition on their wave function. -/
def Particles.restrict {N : ℕ} (S : Particles N) (P : ((Fin N → Space) → ℝ) → Prop) : Particles N :=
  { S with Allowed := fun ψ => S.Allowed ψ ∧ P ψ }

/-- The same particles, with `V` added to their potential energy. -/
def Particles.perturb {N : ℕ} (S : Particles N) (V : (Fin N → Space) → ℝ) : Particles N :=
  { S with potential := fun x => S.potential x + V x }

/-- The energy levels, by the min-max principle. They are counted from 0, with multiplicity. -/
noncomputable def Particles.level {N : ℕ} (S : Particles N) (k : ℕ) : ℝ :=
  sInf {E | ∃ ψ : Fin (k + 1) → (Fin N → Space) → ℝ, ∀ c : Fin (k + 1) → ℝ, ∑ a, c a ^ 2 = 1 →
    S.IsState (∑ a, c a • ψ a) ∧ S.energy (∑ a, c a • ψ a) ≤ E}

noncomputable def mean {N : ℕ} (f ψ : (Fin N → Space) → ℝ) : ℝ :=
  ∫ x, f x * ψ x ^ 2

/-- The value of `A` in the ground state, or its least value if there are several: the lower limit of
`A ψ` as the energy of `ψ` tends to the lowest. -/
noncomputable def Particles.groundValue {N : ℕ} (S : Particles N) (A : ((Fin N → Space) → ℝ) → ℝ) : ℝ :=
  sSup {a | ∃ ε > 0, ∀ ψ, S.IsState ψ → S.energy ψ ≤ S.groundEnergy + ε → a ≤ A ψ}

noncomputable def curve (t : ℝ) : ℝ :=
  (molecule 6 3 [(4, !₂[0, 0, 0]), (3, !₂[0, 0, t])]).groundEnergy

noncomputable def quantity : ℝ :=
  sInf (curve '' Set.Icc 4.3 6.5)

def Claim (bound : ℝ) : Prop :=
  bound ≤ quantity
```

## Numerical facts

These assertions were checked in ball arithmetic. The proof assumes them, as the proposition `Facts` about exact real numbers, with their definitions in the namespace `Numerics`. A body of `...` stands for an array in the certificate.

```python
# Left out here: 127 repetitive lines, which define qm_cell, qm_below_gaussian, qm_below_shell, qm_below_soft, qm_below_power, qm_below_poles, qm_gauss_derivative, qm_gauss_coefficient, qm_boys_down, qm_hermite_coulomb, qm_expansion, qm_product and more.

def tG(g: Nat) -> Real: ...
nV = 33
def vA(k: Nat) -> Real: ...
def vC(k: Nat) -> Real: ...
def wC(k: Nat) -> Real: ...
nR = 13
def rB(k: Nat) -> Real: ...
def rC(k: Nat) -> Real: ...
def rho(x: Nat) -> Real: ...
def alp(x: Nat) -> Real:
    return 0.56996 if x == 0 else 0.42996
@table(2, nV)
def uU(x: Nat, k: Nat) -> Real:
    return (3.7 if x == 0 else 2.3) * wC(k) - (4.0 if x == 0 else 3.0) * vC(k) - (rho(x) if k == 0 else 0)
assert vA(0) == 0 and rB(0) == 0 and all(0 <= vA(k) for k in range(nV)) and all(0 <= rB(k) for k in range(nR)) and all(k == 0 or 0 <= wC(k) for k in range(nV))
def loG(c: Real, a: Real, r: Real, s: Real) -> Real:
    return 0 if c == 0 else c * exp(-a * (s if 0 < c else r) ** 2)
def loT(c: Real, a: Real, r: Real) -> Real:
    return c if a == 0 else min(0, c * exp(-a * r ** 2))
def mV(i: Nat) -> Real:
    return 0 if i == 0 or i == 8000 else 0.0000001 * exp(i * 0.004)
def pV(r: Real, s: Real, k: Nat) -> Real:
    return qm_below_poles(0.0000014, -1, 5, r, s, k) + sum(qm_below_gaussian(vC(j), vA(j), 5, r, s, k) for j in range(nV))
assert all(-0.000001 <= pV(mV(i), mV(i + 1), 0) + sum(min(0, pV(mV(i), mV(i + 1), k + 1)) for k in range(5)) for i in range(8000))
def mR(i: Nat) -> Real:
    return (exp(i * 0.000004) - 1) / 2
def okR(r: Real, s: Real) -> Real:
    return max(0, sum(loG(rC(k), rB(k), r, s) for k in range(nR))) * (1 / s + sum(loG(-wC(k), vA(k), r, s) for k in range(nV)))
assert all(1 <= okR(mR(i), mR(i + 1)) for i in range(1500000))
assert 1 <= max(0, sum(loT(rC(k), rB(k), mR(1500000)) for k in range(nR))) * sum(loT(-wC(k), vA(k), mR(1500000)) for k in range(nV))
def ryy(x: Nat, l: Nat, i: Nat) -> Real: ...
def rcut(x: Nat, l: Nat, j: Nat) -> Nat: ...
def rj(x: Nat, l: Nat, i: Nat) -> Nat: ...
def rms(x: Nat, l: Nat, i: Nat) -> Real: ...
def mYY(x: Nat, l: Nat, i: Nat) -> Real:
    return 0 if i == 0 else abs(rms(x, l, i))
@table(2, 6, 9000)
def rlo(x: Nat, l: Nat, i: Nat) -> Real:
    return sum(loG(uU(x, k), vA(k), mYY(x, l, i), mYY(x, l, i + 1)) for k in range(nV)) / alp(x)
def okY(x: Nat, l: Nat, i: Nat, y: Real, z: Real) -> Real:
    return l * (real(l) + 1) + 2 * min(mYY(x, l, i) ** 2 * rlo(x, l, i), mYY(x, l, i + 1) ** 2 * rlo(x, l, i)) - max(y ** 2 + y + mYY(x, l, i) * ((z - y) / (mYY(x, l, i + 1) - mYY(x, l, i))), z ** 2 + z + mYY(x, l, i + 1) * ((z - y) / (mYY(x, l, i + 1) - mYY(x, l, i))))
assert all(0 <= okY(x, l, i, 1000 if rj(x, l, i) < 5 - l and rcut(x, l, rj(x, l, i)) == i else ryy(x, l, i), ryy(x, l, i + 1)) for x in range(2) for l in range(6) for i in range(9000))
assert all(0 <= ryy(x, l, 9000) for x in range(2) for l in range(6))
assert all(0 <= sum(loT(uU(x, k), vA(k), mYY(x, l, 9000)) for k in range(nV)) for x in range(2) for l in range(6))
assert all(mYY(x, l, i) < mYY(x, l, i + 1) for x in range(2) for l in range(6) for i in range(9000))

def nT() -> Nat: ...
def sE(s: Nat) -> Real: ...
def sC(s: Nat) -> Nat: ...
def sD(s: Nat) -> Nat: ...
def nB() -> Nat: ...
def bS(b: Nat) -> Nat: ...
def bN(b: Nat) -> Nat: ...
def bC(b: Nat, e: Nat) -> Real: ...
def bL(b: Nat, e: Nat, k: Nat) -> Nat: ...
@table(nT())
def sX(s: Nat) -> Real:
    return sE(s) if 0 < sE(s) else 1
@table(20)
def mom(n: Nat) -> Real:
    return 1 if n == 0 else 0 if n == 1 else (n - 1) * mom(n - 2)
@table(67)
def puC(u: Nat) -> Real:
    return 1 if u // 33 == 2 else uU(u // 33, u % 33)
def puN(w: Nat) -> Nat:
    return 1 if w == 2 else 33
@table(2, 3)
def dif(a: Nat, b: Nat) -> Real:
    return real(b) - a
@table(nT(), 67)
def pE(s: Nat, u: Nat) -> Real:
    return sX(s) + vA(u % 33)
@table(nG, 2, nT(), 67)
def pS(g: Nat, c: Nat, s: Nat, u: Nat) -> Real:
    return (sX(s) * dif(c, sC(s)) + vA(u % 33) * dif(c, u // 33)) * tG(g)
@table(nG, 2, nT(), 67)
def pQ2(g: Nat, c: Nat, s: Nat, u: Nat) -> Real:
    return (sX(s) * dif(c, sC(s)) ** 2 + vA(u % 33) * dif(c, u // 33) ** 2) * tG(g) ** 2
def pref(g: Nat, s: Nat, r: Nat, u: Nat, v: Nat) -> Real:
    p = pE(s, u) + pE(r, v)
    return puC(u) * puC(v) * (exp((pS(g, sC(s), s, u) + pS(g, sC(s), r, v)) ** 2 / p - (pQ2(g, sC(s), s, u) + pQ2(g, sC(s), r, v))) * sqrt(pi / p) ** 3)
def rawT(g: Nat, s: Nat, r: Nat, u: Nat, v: Nat, n: Nat, k: Nat) -> Real:
    return (1 if k == 0 else (pS(g, sC(s), s, u) + pS(g, sC(s), r, v)) ** k) / (1 if n + k == 0 else (pE(s, u) + pE(r, v)) ** (n + k))
@table(nG, 2, 2, 10, 10)
def bino(g: Nat, c: Nat, d: Nat, k: Nat, j: Nat) -> Real:
    return (dif(d, c) * tG(g)) ** (k - j) * choose(k, j)
@table(nB(), 12, 7)
def lC(b: Nat, e: Nat, q: Nat) -> Real:
    return bC(b, e) * (bL(b, e, q) * (real(bL(b, e, q)) - 1) if q < 3 else 4 * sX(bS(b)) ** 2 if q < 6 else -2 * sX(bS(b)) * (2 * real(bL(b, e, 0) + bL(b, e, 1) + bL(b, e, 2)) + 3))
def oN(p: Nat) -> Nat:
    return 7 if p == 3 else 1
def oC(p: Nat, b: Nat, e: Nat, q: Nat) -> Real:
    return lC(b, e, q) if p == 3 else bC(b, e)
def oL(p: Nat, b: Nat, e: Nat, q: Nat, k: Nat) -> Nat:
    return (bL(b, e, k) - 2 if q == k else bL(b, e, k) + 2 if q == k + 3 else bL(b, e, k)) if p == 3 else bL(b, e, k)

def nS() -> Nat: ...
def nZ() -> Nat: ...
def zS(z: Nat) -> Nat: ...
def zO(z: Nat) -> Nat: ...
def zT(i: Nat) -> Nat: ...
def zX(i: Nat) -> Nat: ...
def zY(i: Nat) -> Nat: ...
def zR(g: Nat, z: Nat) -> Nat: ...
def zP(g: Nat, z: Nat) -> Nat: ...
def zF(i: Nat) -> Real: ...
def zW(g: Nat, i: Nat) -> Real: ...
def zQ(z: Nat) -> Nat: ...
@table(nG, zO(nZ()))
def zD(g: Nat, i: Nat) -> Real:
    z = zT(i)
    return sum(zF(zP(g, z) + l * zS(z) + zX(i)) * zF(zP(g, z) + l * zS(z) + zY(i)) for l in range(zR(g, z))) * zW(g, zQ(z) + zX(i)) * zW(g, zQ(z) + zY(i)) + (0.000000000001 if zX(i) == zY(i) else 0)
def zM(g: Nat, z: Nat, x: Nat, y: Nat) -> Real:
    return zD(g, zO(z) + max(x, y) * (max(x, y) + 1) // 2 + min(x, y))
assert all(psd(zS(z), lambda x, y: zM(g, z, x, y)) for g in range(nG) for z in range(nZ()))
def kN(i: Nat) -> Nat: ...
def kB(i: Nat, a: Nat) -> Nat: ...
def kP(i: Nat, a: Nat) -> Nat: ...
def kI(i: Nat, a: Nat) -> Nat: ...
def kV(g: Nat, i: Nat) -> Real: ...
def kern(g: Nat, i: Nat, j: Nat) -> Real:
    return sum(kV(g, kI(i, a)) * kV(g, kI(j, b)) * zM(g, kB(i, a) // 2, kP(i, a), kP(j, b)) if kB(i, a) == kB(j, b) and kB(i, a) // 2 < nZ() and kP(i, a) < zS(kB(i, a) // 2) and kP(j, b) < zS(kB(i, a) // 2) else 0 for a in range(kN(i)) for b in range(kN(j)))
def id1(k: Nat, p: Nat) -> Nat: ...
def id2(k: Nat, p: Nat, q: Nat) -> Nat: ...
def id3(r: Nat, p: Nat, q: Nat) -> Nat: ...
def hi3(k: Nat, p: Nat, q: Nat) -> Nat: ...
def idk(k: Nat, i: Nat, p: Nat, q: Nat) -> Nat:
    return id3(i, p, q) if k == 0 else id3(p, i, q) if k == 1 else id3(p, q, i)
assert all(i < hi3(k, p, q) or kN(idk(k, i, p, q)) == 0 for k in range(3) for p in range(nS()) for q in range(nS()) for i in range(nS()))
def con(g: Nat, k: Nat, l: Nat, p: Nat, q: Nat, r: Nat, s: Nat) -> Real:
    return sum(kern(g, idk(k, i, p, q), idk(l, i, r, s)) for i in range(min(nS(), min(hi3(k, p, q), hi3(l, r, s)))))
def nu0(g: Nat) -> Real: ...
def nu1(g: Nat) -> Real: ...
assert all(0 <= nu0(g) and 0 <= nu1(g) for g in range(nG))
def ke1(g: Nat, k: Nat, p: Nat, q: Nat) -> Real:
    return kern(g, id1(k, p), id1(k, q))
def ke2(g: Nat, k: Nat, p: Nat, q: Nat, r: Nat, s: Nat) -> Real:
    return kern(g, id2(k, p, q), id2(k, r, s))
def co2(g: Nat, p: Nat, q: Nat, r: Nat, s: Nat) -> Real:
    return (ke2(g, 0, p, r, s, q) - ke2(g, 1, p, r, s, q) + ke2(g, 2, p, q, r, s)
        + con(g, 0, 0, p, q, r, s) - con(g, 2, 2, p, s, r, q) - con(g, 1, 2, p, r, s, q) - con(g, 2, 1, p, r, s, q)
        + 2 * (con(g, 1, 1, p, r, s, q) - ke2(g, 1, p, s, r, q) + kern(g, id3(s, p, q), id1(2, r)) - kern(g, id3(p, s, r), id1(3, q)))
        + ((ke1(g, 1, p, r) - ke1(g, 0, p, r) + (nu0(g) if p == r else 0)) if q == s else 0))
@table(nG, nS(), nS())
def co1(g: Nat, p: Nat, q: Nat) -> Real:
    return (sum(ke2(g, 0, p, i, q, i) + 3 * ke2(g, 1, p, i, q, i) - 2 * ke2(g, 2, i, q, i, p) - 2 * ke2(g, 2, q, i, p, i) + ke2(g, 2, i, q, p, i) + ke2(g, 2, q, i, i, p)
        + 4 * kern(g, id3(p, i, q), id1(3, i)) - 2 * kern(g, id3(p, q, i), id1(3, i))
        + 2 * con(g, 2, 2, p, i, q, i) - con(g, 2, 1, p, i, q, i) for i in range(nS()))
        + 5 * ke1(g, 0, p, q) - 5 * ke1(g, 1, p, q) + ke1(g, 2, p, q) - ke1(g, 3, p, q)
        - (10 * nu0(g) + nu1(g) + 2 * sum(ke1(g, 1, i, i) for i in range(nS())) if p == q else 0))
def co0(g: Nat) -> Real:
    return 30 * nu0(g) + 6 * nu1(g) + sum(12 * ke1(g, 1, p, p) + 2 * ke1(g, 3, p, p) + sum(4 * ke2(g, 2, p, q, p, q) - 2 * ke2(g, 2, p, q, q, p) for q in range(nS())) for p in range(nS()))

def nM() -> Nat: ...
nP = 110 + nM()
def dlt() -> Real: ...
def cN(l: Nat) -> Nat: ...
def cO(l: Nat) -> Nat: ...
def cI(l: Nat, e: Nat) -> Nat: ...
def cV(g: Nat, i: Nat) -> Real: ...
def gI(v: Nat, w: Nat) -> Nat: ...
def gV(g: Nat, i: Nat) -> Real: ...
def opv(v: Nat) -> Nat:
    return min(v // 55, 2)
@table(3, 4)
def wt(o: Nat, p: Nat) -> Real:
    return 1 if p == o else -alp(o) / 2 if p == 3 and o < 2 else 0
def grd(s: Nat, r: Nat, w: Nat, z: Nat) -> Nat:
    return sD(s) + sD(r) + 2 * (w // 2) + 2 * (z // 2) + 1 if s <= r and w <= z else 0
@table(nB())
def bp(b: Nat) -> Nat:
    return bL(b, 0, 0) % 2 + 2 * (bL(b, 0, 1) % 2)
@table(nG, nT(), 67, 2)
def S1(g: Nat, s: Nat, u: Nat, z: Nat) -> Real:
    return pS(g, sC(s), s, u) - dif(sC(s), z) * tG(g) * pE(s, u)
@table(nG, nT(), 2)
def S2(g: Nat, r: Nat, z: Nat) -> Real:
    return sX(r) * dif(z, sC(r)) * tG(g)
def S0(g: Nat, s: Nat, r: Nat, u: Nat, z: Nat) -> Real:
    return S1(g, s, u, z) + S2(g, r, z)
def oZ0(p: Nat, b: Nat, e: Nat, q: Nat) -> Nat:
    return 1 if p == 3 and q < 3 and bL(b, e, q) < 2 else 0
def one(g: Nat) -> Nat:
    @table(nT(), nT(), 67, 67)
    def P(s: Nat, r: Nat, u: Nat, v: Nat) -> Real:
        return pref(g, s, r, u, v) if s <= r and u // 33 <= v // 33 else 0
    def R0(s: Nat, r: Nat, w: Nat, z: Nat, n: Nat, k: Nat) -> Real:
        return sum(P(s, r, 33 * w + a, 33 * z + b) * rawT(g, s, r, 33 * w + a, 33 * z + b, n, k) for a in range(puN(w)) for b in range(puN(z)))
    @table(nT(), nT(), 2, 2, 33, 9)
    def J(s: Nat, r: Nat, w: Nat, z: Nat, a: Nat, m: Nat) -> Real:
        return (sum(P(s, r, 33 * w + a, 33 * z + b) for b in range(33)) if m == 0 else sum(P(s, r, 33 * w + a, 33 * z + b) / (pE(s, 33 * w + a) + pE(r, 33 * z + b)) ** m for b in range(33))) if m < grd(s, r, w, z) else 0
    def R2(s: Nat, r: Nat, w: Nat, z: Nat, n: Nat, k: Nat) -> Real:
        return sum(bino(g, z, sC(s), k, j) * sum(S0(g, s, r, 33 * w + a, z) ** j * J(s, r, w, z, a, n + j) for a in range(33)) for j in range(k + 1))
    @table(nT(), nT(), 3, 3, 7, 13)
    def R1(s: Nat, r: Nat, w: Nat, z: Nat, n: Nat, k: Nat) -> Real:
        return (R2(s, r, w, z, n, k) if z < 2 else R0(s, r, w, z, n, k)) if 2 * n + k < grd(s, r, w, z) else 0
    @table(nT(), nT(), 3, 3, 7, 13)
    def M1(s: Nat, r: Nat, w: Nat, z: Nat, n: Nat, k: Nat) -> Real:
        return sum(choose(k, j) * mom(j) / 2.0 ** (n + j // 2) * R1(s, r, w, z, n + j // 2, k - j) for j in range(k + 1)) if 2 * n + k < grd(s, r, w, z) else 0
    def At(s: Nat, r: Nat, w: Nat, z: Nat, x: Nat, y: Nat, k: Nat, m: Nat) -> Real:
        return 0 if x % 2 == 1 or y % 2 == 1 else mom(x) * mom(y) * sum(bino(g, sC(s), sC(r), m, j) * M1(s, r, w, z, x // 2 + y // 2, k + j) for j in range(m + 1))
    def G0(p: Nat, b: Nat, o: Nat, c: Nat) -> Real:
        return sum(0 if oZ0(p, b, e, q) == 1 else oC(p, b, e, q) * sum(0 if oZ0(o, c, f, u) == 1 else oC(o, c, f, u) * At(bS(b), bS(c), min(min(p, 2), min(o, 2)), max(min(p, 2), min(o, 2)), oL(p, b, e, q, 0) + oL(o, c, f, u, 0), oL(p, b, e, q, 1) + oL(o, c, f, u, 1), oL(p, b, e, q, 2), oL(o, c, f, u, 2)) for f in range(bN(c)) for u in range(oN(o))) for e in range(bN(b)) for q in range(oN(p)))
    @table(nB(), nB(), 4, 4)
    def G1(b: Nat, c: Nat, p: Nat, o: Nat) -> Real:
        return (G0(p, b, o, c) if bS(b) <= bS(c) else 0) if bp(b) == bp(c) else 0
    @table(3, nB(), 3, nB())
    def G3(o: Nat, b: Nat, p: Nat, c: Nat) -> Real:
        return sum(wt(o, x) * sum(wt(p, y) * (G1(b, c, x, y) if bS(b) <= bS(c) else G1(c, b, y, x)) for y in range(4)) for x in range(4)) if bp(b) == bp(c) else 0
    @table(3, nB(), 3, 2 * nP)
    def Y(o: Nat, b: Nat, p: Nat, l: Nat) -> Real:
        return sum(cV(g, cO(l) + e) * G3(o, b, p, cI(l, e)) for e in range(cN(l))) if bp(b) == bp(cI(l, 0)) else 0
    @table(3, 2 * nP, 3, nB())
    def Yt(p: Nat, l: Nat, o: Nat, b: Nat) -> Real:
        return Y(o, b, p, l)
    @table(3, 2 * nP, 3, 2 * nP)
    def Et(p: Nat, l: Nat, o: Nat, k: Nat) -> Real:
        return sum(cV(g, cO(k) + e) * Yt(p, l, o, cI(k, e)) for e in range(cN(k))) if bp(cI(k, 0)) == bp(cI(l, 0)) else 0
    def E(o: Nat, k: Nat, p: Nat, l: Nat) -> Real:
        return Et(p, l, o, k)
    @table(nP, 3, 2 * nP)
    def T(v: Nat, p: Nat, l: Nat) -> Real:
        return E(0, v, p, l) + E(1, v, p, l) + dlt() * E(2, v, p, l) + sum(E(opv(f), nP + f, 2, v) * E(opv(f), nP + f, p, l) for f in range(110)) - E(opv(v), nP + v, p, l)
    @table(nP, nP)
    def D(v: Nat, w: Nat) -> Real:
        return gV(g, gI(v, w)) - (E(opv(v), nP + v, 2, w) - T(v, 2, w) + (T(v, 0, w) + T(v, 1, w) + dlt() * T(v, 2, w) + sum(E(opv(f), nP + f, 2, w) * T(v, opv(f), nP + f) for f in range(110)) - T(v, opv(w), nP + w)) / dlt())
    def N(x: Nat, i: Nat, j: Nat) -> Real:
        return -E(x, nP + (55 * x + i), 2, nP + (55 * x + j)) - (1.0 if i == j else 0)
    return 1 if all(sum((abs(N(x, i, j)) + abs(N(x, j, i))) / 2 for j in range(55)) <= 2 * N(x, i, i) for x in range(2) for i in range(55)) and 0 < 1 + show(sum(abs(D(v, w) + D(w, v)) for v in range(nP) for w in range(nP))) and all(sum(abs(D(v, w) + D(w, v)) for w in range(nP)) <= 4 * D(v, v) for v in range(nP)) else 0
assert 0 < dlt() and all(cI(l, e) < nB() for l in range(2 * nP) for e in range(cN(l))) and all(bL(b, e, 0) + bL(b, e, 1) + bL(b, e, 2) <= sD(bS(b)) for b in range(nB()) for e in range(bN(b)))
assert all(cN(nP + (110 + a)) == 1 and cI(nP + (110 + a), 0) == a and cV(g, cO(nP + (110 + a))) == 1 for g in range(nG) for a in range(nM()))
assert all(nG <= 4 * a + b or one(4 * a + b) == 1 for a in range(4) for b in range(4))
def oCC(g: Nat, a: Nat, p: Nat) -> Real: ...
def oD(g: Nat, a: Nat, p: Nat) -> Real: ...
def oH(g: Nat, p: Nat, q: Nat) -> Real: ...
def kW(g: Nat, i: Nat) -> Real: ...
def oK(g: Nat, a: Nat, b: Nat) -> Real:
    return kW(g, gI(110 + min(a, b), 110 + max(a, b)))
def oZI(u: Nat, k: Nat) -> Nat: ...
def oZV(g: Nat, i: Nat) -> Real: ...
nW = 110 + (nS() + nM())
def oZ(g: Nat, u: Nat, k: Nat) -> Real:
    return oZV(g, oZI(u, k))
@table(nG, nW, nP)
def oY(g: Nat, k: Nat, v: Nat) -> Real:
    return oZ(g, v, k) if v < 110 else (1.0 if k == 110 + (nS() + (v - 110)) else 0) + sum(oCC(g, v - 110, p) * oZ(g, 110 + p, k) for p in range(nS()))
@table(nG, nW, nP)
def oGY(g: Nat, k: Nat, v: Nat) -> Real:
    return sum(gV(g, gI(v, w)) * oY(g, k, w) for w in range(nP))
def oQ(g: Nat, i: Nat, j: Nat) -> Real:
    return 2 * oZ(g, i, j) - (1.0 if i == j else 0) if i < 110 else 2 * oZ(g, i, j) - (0 if j < 110 else oH(g, i - 110, j - 110) if j - 110 < nS() else 0) if i - 110 < nS() else 0 if j < 110 else 2 * oD(g, i - 110 - nS(), j - 110) if j - 110 < nS() else oK(g, i - 110 - nS(), j - 110 - nS())
assert all(psd(nW, lambda i, j: oQ(g, i, j) - sum(oY(g, i, v) * oGY(g, j, v) for v in range(nP))) for g in range(nG))
assert all(bp(cI(l, e)) == bp(cI(l, 0)) for l in range(2 * nP) for e in range(cN(l))) and all(bL(b, e, 0) % 2 + 2 * (bL(b, e, 1) % 2) == bp(b) for b in range(nB()) for e in range(bN(b)))

def nD(w: Nat) -> Nat: ...
def dA(w: Nat, d: Nat) -> Real: ...
def dB(w: Nat, d: Nat) -> Real: ...
def dI(w: Nat, d: Nat) -> Nat: ...
def dJ(w: Nat, d: Nat) -> Nat: ...
def dd(w: Nat, u: Nat, v: Nat) -> Nat: ...
def dT(a: Nat, e: Nat, k: Nat) -> Nat: ...
def dM(w: Nat, d: Nat, e: Nat) -> Nat: ...
def pp(a: Nat) -> Nat: ...
def did(a: Nat, e: Nat, c: Nat, f: Nat, k: Nat) -> Nat:
    return dd(k // 2, dT(a, e, k), dT(c, f, k))
def onB(a: Nat, k: Nat) -> Nat:
    return k // 2 * sC(bS(a))
assert all(sC(bS(a)) < 2 and pp(a) < 4 and all(bL(a, e, 0) % 2 == pp(a) % 2 and bL(a, e, 1) % 2 == pp(a) // 2 for e in range(bN(a))) for a in range(nM()))
assert all(dA(k // 2, did(a, e, c, f, k)) == (1 - onB(a, k)) * sX(bS(a)) + (1 - onB(c, k)) * sX(bS(c)) and dB(k // 2, did(a, e, c, f, k)) == onB(a, k) * sX(bS(a)) + onB(c, k) * sX(bS(c)) and dI(k // 2, did(a, e, c, f, k)) == (1 - onB(a, k)) * bL(a, e, k) + (1 - onB(c, k)) * bL(c, f, k) and dJ(k // 2, did(a, e, c, f, k)) == onB(a, k) * bL(a, e, k) + onB(c, k) * bL(c, f, k) for a in range(nM()) for c in range(nM()) for e in range(bN(a)) for f in range(bN(c)) for k in range(3))
@table(nG, 2, nD(1), 9)
def dE(g: Nat, w: Nat, d: Nat, u: Nat) -> Real:
    return qm_product(dA(w, d), 0, dI(w, d), dB(w, d), tG(g), dJ(w, d), u)
def gH(n: Nat, p: Real, x: Real, k: Nat, a: Real, b: Real) -> Real:
    return a if n == 0 else gH(n - 1, p, x, k + 1, p * (x * a + k * b), a)
def dJJ(g: Nat, w: Nat, d: Nat, e: Nat, k: Nat) -> Real:
    p = dA(w, d) + dB(w, d)
    q = dA(w, e) + dB(w, e)
    r = q * rB(k) / (q + rB(k))
    s = p * r / (p + r)
    x = dB(w, d) * tG(g) / p - dB(w, e) * tG(g) / q
    z = -2 * s
    @table(dI(w, d) + dJ(w, d) + dI(w, e) + dJ(w, e) + 1)
    def H(n: Nat) -> Real:
        return gH(n, z, x, 0, 1, 0)
    return sqrt(pi / (q + rB(k))) * sqrt(pi / (p + r)) * exp(-s * x ** 2) * sum(dE(g, w, e, v) * (1 if v % 2 == 0 else -1) * sum(dE(g, w, d, u) * H(u + v) for u in range(dI(w, d) + dJ(w, d) + 1)) for v in range(dI(w, e) + dJ(w, e) + 1))
@table(nG, nM(), nM())
def Sx(g: Nat, a: Nat, b: Nat) -> Real:
    return sum(bC(a, e) * prod(dE(k // 2 * g, k // 2, did(a, e, b, f, k), 0) * sqrt(pi / (dA(k // 2, did(a, e, b, f, k)) + dB(k // 2, did(a, e, b, f, k)))) for k in range(3)) * bC(b, f) for e in range(bN(a)) for f in range(bN(b)))
@table(nG, nM(), nS())
def SS(g: Nat, a: Nat, p: Nat) -> Real:
    return sum(oCC(g, b, p) * Sx(g, a, b) for b in range(nM()))
@table(nG, nS(), nS())
def OO(g: Nat, p: Nat, q: Nat) -> Real:
    return sum(oCC(g, a, p) * SS(g, a, q) for a in range(nM()))
@table(nG, nM(), nS())
def WS(g: Nat, a: Nat, q: Nat) -> Real:
    return SS(g, a, q) + sum(oD(g, a, p) * OO(g, p, q) for p in range(nS()))
@table(nG, nM(), nM())
def Sw(g: Nat, a: Nat, b: Nat) -> Real:
    return (Sx(g, a, b) + sum(oD(g, a, p) * SS(g, b, p) + oD(g, b, p) * WS(g, a, p) for p in range(nS()))) / 4

def px(a: Nat, b: Nat) -> Nat:
    return (a + b) % 2 + 2 * ((a // 2 + b // 2) % 2)
def sp(p: Nat) -> Nat: ...
def eN(g: Nat, z: Nat, h: Nat) -> Nat: ...
def eA(g: Nat, z: Nat, h: Nat, i: Nat) -> Nat: ...
def eB(g: Nat, z: Nat, h: Nat, i: Nat) -> Nat: ...
def fK(g: Nat, z: Nat, h: Nat) -> Nat: ...
def fMax() -> Nat: ...
def fN(g: Nat, z: Nat, h: Nat, k: Nat) -> Nat: ...
def fO(g: Nat, z: Nat, h: Nat, k: Nat) -> Nat: ...
def fP(g: Nat, z: Nat, h: Nat, k: Nat) -> Nat: ...
def fJ(i: Nat) -> Nat: ...
def fW(i: Nat) -> Real: ...
def fQ(g: Nat, z: Nat, h: Nat, c: Nat) -> Nat: ...
def fU(g: Nat, z: Nat, h: Nat, c: Nat) -> Real: ...
def fL(g: Nat, z: Nat, h: Nat, l: Nat, k: Nat) -> Real: ...
def fI(g: Nat, z: Nat, h: Nat, k: Nat, e: Nat) -> Nat:
    return fQ(g, z, h, fP(g, z, h, k) + fJ(fO(g, z, h, k) + e) )
def fX(g: Nat, z: Nat, h: Nat, k: Nat, e: Nat) -> Real:
    return fW(fO(g, z, h, k) + e) * fU(g, z, h, fP(g, z, h, k) + fJ(fO(g, z, h, k) + e))
def sgn(h: Nat) -> Real:
    return 1 if h == 0 else -1
assert all((pp(a) == pp(b) or (oK(g, a, b) == 0 and Sw(g, a, b) == 0)) for g in range(nG) for a in range(nM()) for b in range(nM()))
assert all(pp(a) == sp(p) or oD(g, a, p) == 0 for g in range(nG) for a in range(nM()) for p in range(nS()))
assert all(all(eA(g, z, h, i) < nM() and eB(g, z, h, i) < nM() and px(pp(eA(g, z, h, i)), pp(eB(g, z, h, i))) == z for i in range(eN(g, z, h))) and all(fI(g, z, h, k, e) < eN(g, z, h) for k in range(fK(g, z, h)) for e in range(fN(g, z, h, k))) for g in range(nG) for z in range(4) for h in range(2))
@table(nD(0), nD(0), nR)
def TX(d: Nat, e: Nat, k: Nat) -> Real:
    return dJJ(0, 0, d, e, k) if dM(0, d, e) == 1 else 0
def skey(a: Nat, c: Nat) -> Nat:
    return 1000 * max(bS(a), bS(c)) + min(bS(a), bS(c))
def two(g: Nat) -> Nat:
    @table(nD(1), nD(1), nR)
    def TZ(d: Nat, e: Nat, k: Nat) -> Real:
        return rC(k) * dJJ(g, 1, d, e, k) if dM(1 + g, d, e) == 1 else 0
    def K3(a: Nat, b: Nat, c: Nat, d: Nat, e: Nat, f: Nat) -> Real:
        return sum(TX(a, b, k) * TX(c, d, k) * TZ(e, f, k) for k in range(nR)) if dM(0, a, b) == 1 and dM(0, c, d) == 1 and dM(1 + g, e, f) == 1 else sum(dJJ(0, 0, a, b, k) * dJJ(0, 0, c, d, k) * (rC(k) * dJJ(g, 1, e, f, k)) for k in range(nR))
    def A00(a: Nat, b: Nat, c: Nat, d: Nat) -> Real:
        return sum(bC(a, e) * bC(c, f) * sum(bC(b, u) * bC(d, v) * K3(did(a, e, c, f, 0), did(b, u, d, v, 0), did(a, e, c, f, 1), did(b, u, d, v, 1), did(a, e, c, f, 2), did(b, u, d, v, 2)) for u in range(bN(b)) for v in range(bN(d))) for e in range(bN(a)) for f in range(bN(c))) + 5 * (oK(g, a, c) * Sw(g, b, d) + oK(g, b, d) * Sw(g, a, c))
    def A0(a: Nat, b: Nat, c: Nat, d: Nat) -> Real:
        return A00(a, b, c, d) if skey(a, c) <= skey(b, d) else A00(b, a, d, c)
    def AX(a: Nat, b: Nat, c: Nat, d: Nat, h: Nat) -> Real:
        return (1 + sgn(h)) * A0(a, b, c, d) if a == b or c == d else A0(a, b, c, d) + sgn(h) * A0(a, b, d, c)
    def blk(z: Nat, h: Nat) -> Nat:
        @table(eN(g, z, h), eN(g, z, h))
        def A1(i: Nat, j: Nat) -> Real:
            return 2 * AX(eA(g, z, h, i), eB(g, z, h, i), eA(g, z, h, j), eB(g, z, h, j), h) if j <= i else 0
        @table(eN(g, z, h), eN(g, z, h))
        def A2(i: Nat, j: Nat) -> Real:
            return A1(i, j) if j <= i else A1(j, i)
        @table(eN(g, z, h), fK(g, z, h))
        def A3(i: Nat, k: Nat) -> Real:
            return sum(fX(g, z, h, k, e) * A2(i, fI(g, z, h, k, e)) for e in range(fN(g, z, h, k)))
        @table(fK(g, z, h), fK(g, z, h))
        def A4(k: Nat, l: Nat) -> Real:
            return sum(fX(g, z, h, k, e) * A3(fI(g, z, h, k, e), l) for e in range(fN(g, z, h, k)))
        @table(fK(g, z, h), fK(g, z, h))
        def A5(k: Nat, l: Nat) -> Real:
            return sum(fL(g, z, h, l, e) * A4(k, e) for e in range(fK(g, z, h)))
        @table(fK(g, z, h), fK(g, z, h))
        def A6(k: Nat, l: Nat) -> Real:
            return real(1 if k == l else 0) - sum(fL(g, z, h, k, e) * A5(e, l) for e in range(fK(g, z, h)))
        return 1 if all(sum((abs(A6(i, j)) + abs(A6(j, i))) / 2 for j in range(fK(g, z, h))) <= 2 * A6(i, i) for i in range(fK(g, z, h))) else 0
    return 1 if all(blk(z, h) == 1 for z in range(4) for h in range(2)) else 0
assert all(nG <= 4 * a + b or two(4 * a + b) == 1 for a in range(4) for b in range(4))
def gs0(g: Nat, z: Nat, h: Nat, k: Nat, p: Nat, q: Nat) -> Real:
    return sum(fX(g, z, h, k, e) * (oD(g, eA(g, z, h, fI(g, z, h, k, e)), p) * oD(g, eB(g, z, h, fI(g, z, h, k, e)), q)) for e in range(fN(g, z, h, k)))
@table(nG, 2, fMax(), nS(), nS())
def gs1(g: Nat, h: Nat, k: Nat, p: Nat, q: Nat) -> Real:
    return gs0(g, px(sp(p), sp(q)), h, k, p, q)
@table(nG, 2, nS(), nS(), fMax())
def gl(g: Nat, h: Nat, p: Nat, q: Nat, l: Nat) -> Real:
    return sum(fL(g, px(sp(p), sp(q)), h, l, k) * (gs1(g, h, k, p, q) + sgn(h) * gs1(g, h, k, q, p)) for k in range(fK(g, px(sp(p), sp(q)), h)))
def Xm(g: Nat, p: Nat, q: Nat, r: Nat, s: Nat) -> Real:
    return sum(gl(g, h, p, q, l) * gl(g, h, r, s, l) for h in range(2) for l in range(fK(g, px(sp(p), sp(q)), h))) if px(sp(p), sp(q)) == px(sp(r), sp(s)) else 0

def qN(z: Nat) -> Nat: ...
def qA(z: Nat, i: Nat) -> Nat: ...
def qB(z: Nat, i: Nat) -> Nat: ...
def qI(p: Nat, q: Nat) -> Nat: ...
assert all(qA(z, i) < nS() and qB(z, i) < nS() and px(sp(qA(z, i)), sp(qB(z, i))) == z and qI(qA(z, i), qB(z, i)) == i for z in range(4) for i in range(qN(z)))
assert all(qI(p, q) < qN(px(sp(p), sp(q))) and qA(px(sp(p), sp(q)), qI(p, q)) == p and qB(px(sp(p), sp(q)), qI(p, q)) == q for p in range(nS()) for q in range(nS()))
assert all(psd(2 * nS(), lambda p, q: real(1 if p == q else 0) - (OO(g, p // 2, q // 2) if p % 2 == q % 2 else 0)) for g in range(nG))
assert all(psd(nS(), lambda p, q: oH(g, p, q) - co1(g, p, q)) for g in range(nG))
def Xt(g: Nat, p: Nat, q: Nat, r: Nat, s: Nat) -> Real:
    return 0 if p < r else 2 * Xm(g, p, q, r, s) if r < p else Xm(g, p, q, r, s)
def Fm(g: Nat, p: Nat, q: Nat, r: Nat, s: Nat) -> Real:
    return Xt(g, p, q, r, s) - (co2(g, p, q, r, s) + co2(g, q, p, s, r))
assert all(psd(qN(z), lambda i, j: Fm(g, qA(z, i), qB(z, i), qA(z, j), qB(z, j))) for z in range(4) for g in range(nG))
assert all(px(sp(p), sp(q)) == px(sp(r), sp(s)) or co2(g, p, q, r, s) == 0 for p in range(nS()) for q in range(nS()) for r in range(nS()) for s in range(nS()) for g in range(nG))
def cst(g: Nat) -> Real:
    return 12 / tG(g) + 6 * (rho(0) + rho(1) - dlt()) - 0.000042 - 12.49 * sum(wC(k) for k in range(nV)) - 8.51 * sum(wC(k) * exp(-vA(k) * tG(g) ** 2) for k in range(nV))
@table(nG)
def eL(g: Nat) -> Real:
    return show(cst(g) - co0(g))
assert all(0 < tG(g) for g in range(nG))

def uN() -> Nat: ...
def uA(k: Nat, i: Nat, j: Nat) -> Real: ...
def uZ(k: Nat, i: Nat) -> Real: ...
def uC(k: Nat) -> Real: ...
def uS(k: Nat, i: Nat, c: Nat) -> Real:
    return uZ(k, i) if c == 2 else 0
@table(36, 6)
def uP(p: Nat, i: Nat) -> Nat:
    return qm_perm(6, 3, p, i)
def uI(k: Real, z: Real) -> Real:
    return erf(z / sqrt(k)) / z if 0.000000000001 < z else qm_avg_inv(k, z ** 2)
def uEl(a: Nat, b: Nat, p: Nat) -> Real:
    @table(6, 6)
    def C0(i: Nat, j: Nat) -> Real:
        return uA(a, i, j) + uA(b, uP(p, i), uP(p, j))
    @table(6, 6)
    def C1(i: Nat, j: Nat) -> Real:
        return qm_eliminate(0, i, j, C0(i, j), C0(i, 0), C0(0, j), C0(0, 0))
    @table(6, 6)
    def C2(i: Nat, j: Nat) -> Real:
        return qm_eliminate(1, i, j, C1(i, j), C1(i, 1), C1(1, j), C1(1, 1))
    @table(6, 6)
    def C3(i: Nat, j: Nat) -> Real:
        return qm_eliminate(2, i, j, C2(i, j), C2(i, 2), C2(2, j), C2(2, 2))
    @table(6, 6)
    def C4(i: Nat, j: Nat) -> Real:
        return qm_eliminate(3, i, j, C3(i, j), C3(i, 3), C3(3, j), C3(3, 3))
    @table(6, 6)
    def C5(i: Nat, j: Nat) -> Real:
        return qm_eliminate(4, i, j, C4(i, j), C4(i, 4), C4(4, j), C4(4, 4))
    @table(6, 6)
    def C6(i: Nat, j: Nat) -> Real:
        return qm_eliminate(5, i, j, C5(i, j), C5(i, 5), C5(5, j), C5(5, 5))
    @table(6)
    def y(j: Nat) -> Real:
        return sum(uA(a, j, l) * uZ(a, l) + uA(b, uP(p, j), uP(p, l)) * uZ(b, uP(p, l)) for l in range(6))
    @table(6)
    def m(i: Nat) -> Real:
        return sum(C6(i, j) * y(j) for j in range(6))
    @table(6)
    def u(i: Nat) -> Real:
        return sum(uA(a, i, j) * (m(j) - uZ(a, j)) for j in range(6))
    ov = exp(sum((uZ(a, i) - uZ(b, uP(p, i))) * u(i) for i in range(6))) * sqrt(pi ** 6 / (C0(0, 0) * C1(1, 1) * C2(2, 2) * C3(3, 3) * C4(4, 4) * C5(5, 5))) ** 3
    return ov * (sum(3 * sum(uA(a, i, j) * sum(C6(j, l) * uA(b, uP(p, i), uP(p, l)) for l in range(6)) for j in range(6)) - 2 * u(i) ** 2 for i in range(6)) + (sum(sum(uI(C6(i, i) - C6(i, j) - C6(j, i) + C6(j, j), abs(m(i) - m(j))) for j in range(i)) - (4 * uI(C6(i, i), abs(m(i))) + 3 * uI(C6(i, i), abs(m(i) - 4.92))) for i in range(6)) + 12 / 4.92) + 21.9559)
@table(uN(), uN())
def uH(a: Nat, b: Nat) -> Real:
    return sum(qm_perm_sign(6, 3, p) * uEl(a, b, p) for p in range(36)) if b <= a else 0
assert all(uA(k, i, j) == uA(k, j, i) for k in range(uN()) for i in range(6) for j in range(6))
assert all(psd(6, lambda i, j: uA(k, i, j) - (0.000001 if i == j else 0)) for k in range(uN()))
assert show(sum(uC(a) * (uH(a, b) if b <= a else uH(b, a)) * uC(b) for a in range(uN()) for b in range(uN()))) < 0

eB0 = -22.0734
def eY(g: Nat) -> Real:
    return eL(g) * tG(g) ** 2
assert tG(0) <= 4.3 and 6.5 <= tG(7) and all(tG(g) < tG(g + 1) and (eY(g + 1) - eY(g)) ** 2 <= -4 * eB0 * (tG(g + 1) - tG(g)) * (eY(g) * tG(g + 1) - eY(g + 1) * tG(g)) for g in range(7))
```

The certificate's arrays, by value or by size: uN = 310; uA: 310 × 6 × 6; uZ: 310 × 6; uC: 310; tG = [4.299999999, 4.555, 4.815, 5.087, 5.382, 5.708, 6.08, 6.5]; vA: 33; vC: 33; wC: 33; rB: 13; rC: 13; rho = [-0.10101318359375, -0.114898681640625]; dlt = 0.181304931640625; ryy: 2 × 6 × 9001; rms: 2 × 6 × 9001; rcut: 2 × 6 × 5; rj: 2 × 6 × 9000; nT = 110; sE: 110; sC: 110; sD: 110; nB = 1170; bS: 1170; bN: 1170; bC: 1170 × 12; bL: 1170 × 12 × 3; nM = 324; pp: 324; gI: 434 × 434; oZI: 185 × 509; cN: 868; cO: 868; cI: 868 × 294; nS = 75; sp: 75; nD = [1344, 2048]; dA: 2 × 2048; dI: 2 × 2048; dB: 2 × 2048; dJ: 2 × 2048; dd: 2 × 74 × 74; dT: 324 × 6 × 3; dM: 9 × 2048 × 2048; fJ: 490305; fW: 490305; fMax = 116; nZ = 36; zS: 36; zO: 37; zQ: 37; zT: 194912; zX: 194912; zY: 194912; zF: 405169; kN: 5705; kB: 5705 × 4; kP: 5705 × 4; kI: 5705 × 4; kV: 8 × 1809; id1: 4 × 75; id2: 3 × 75 × 75; id3: 75 × 75 × 75; hi3: 3 × 75 × 75; qN = [1783, 1394, 1394, 1054]; qA: 4 × 1783; qB: 4 × 1783; qI: 75 × 75; cV: 8 × 55387; gV: 8 × 9987; kW: 8 × 9987; oZV: 8 × 11921; oCC: 8 × 324 × 75; oD: 8 × 324 × 75; oH: 8 × 75 × 75; fN: 8 × 4 × 2 × 116; fO: 8 × 4 × 2 × 116; fP: 8 × 4 × 2 × 116; fQ: 8 × 4 × 2 × 1997; fU: 8 × 4 × 2 × 1997; fL: 8 × 4 × 2 × 116 × 116; eN: 8 × 4 × 2; ….

The calls to `show` printed:

```text
[2.609360233557652150769648e-6 +/- 8.09e-12]
[2.606323617726076753505231e-6 +/- 5.24e-12]
[2.609698946403157118513652e-6 +/- 7.62e-12]
[2.605765440207803283581988e-6 +/- 6.77e-12]
[2.608661154871138439908810e-6 +/- 7.46e-12]
[2.606288952417148793136222e-6 +/- 8.30e-12]
[2.607653734849373492921440e-6 +/- 7.65e-12]
[2.607209022208127939963104e-6 +/- 3.32e-12]
[-22.05442016725428215275894 +/- 2.64e-24]
[-22.05181521865665472155383 +/- 4.05e-24]
[-22.05660135021527897532332 +/- 3.08e-24]
[-22.05484962705573409956315 +/- 2.96e-24]
[-22.05299133797679215151401 +/- 3.46e-24]
[-22.05502774407407379098738 +/- 4.06e-24]
[-22.04981897235550716279971 +/- 4.72e-24]
[-22.04671825241297690921895 +/- 1.09e-24]
[-2.970236719155288018525213 +/- 5.11e-25]
```

## Proof

Comments that start with `-->` or `/->` are Lean's own output: what is new in the first goal and its hypotheses before the next tactic, apart from very long entries. In them, … is a subterm that hasn't changed since that goal or hypothesis was last shown.

```lean
-- Left out here: 1409 repetitive declarations (Config, unit, unitOf, …, Facts).
section
noncomputable section
namespace L
open QM Numerics Finset
def GS (n : ℕ) (c a : ℕ → ℝ) (r : ℝ) : ℝ := ∑ k ∈ range n, c k * Real.exp (-a k * r ^ 2)
@[fun_prop] lemma contGS (n c a) : Continuous (GS n c a) := by unfold GS; fun_prop
lemma tempGS {E : Type} [NormedAddCommGroup E] [NormedSpace ℝ E] {n : ℕ} (c) {a : ℕ → ℝ} (h : ∀ k < n, 0 ≤ a k) {f : E → Space} (hf : Tempered f) : Tempered fun x => GS n c a ‖f x‖ :=
  Tempered.sum _ fun k hk => (Tempered.const _).mul (hf.gaussian (h k (mem_range.1 hk)))
lemma gmono {a r x : ℝ} (ha : 0 ≤ a) (h0 : 0 ≤ r) (h : r ≤ x) : Real.exp (-a*x^2) ≤ Real.exp (-a*r^2) := by
  simp only [neg_mul]; gcongr
lemma loG_le {n : ℕ} (c : ℕ → ℝ) {a : ℕ → ℝ} (h : ∀ k < n, 0 ≤ a k) {r s x : ℝ} (h0 : 0 ≤ r) (h1 : r ≤ x) (h2 : x ≤ s) :
    ∑ k ∈ range n, loG (c k) (a k) r s ≤ GS n c a x := sum_le_sum fun k hk => by
  --> ⊢ loG (c k) (a k) r s ≤ c k * Real.exp (-a k * x ^ 2)
  have a1 := gmono (h k (mem_range.1 hk)) h0 h1
  --> a1 : Real.exp (-a k * x ^ 2) ≤ Real.exp (-a k * r ^ 2)
  have a2 := gmono (h k (mem_range.1 hk)) (h0.trans h1) h2
  --> a2 : Real.exp (-a k * s ^ 2) ≤ Real.exp (-a k * x ^ 2)
  unfold loG; split_ifs with h
  --> h : c k = 0  ⊢ 0 ≤ c k * Real.exp (-a k * x ^ 2)
  · simp [h]
  --> h : ¬c k = 0;  h✝ : 0 < c k  ⊢ c k * Real.exp (-a k * s ^ 2) ≤ c k * Real.exp (-a k * x ^ 2)
  all_goals nlinarith
lemma loT_le {n : ℕ} (c : ℕ → ℝ) {a : ℕ → ℝ} (h : ∀ k < n, 0 ≤ a k) {r x : ℝ} (h0 : 0 ≤ r) (h1 : r ≤ x) :
    ∑ k ∈ range n, loT (c k) (a k) r ≤ GS n c a x := sum_le_sum fun k hk => by
  --> ⊢ loT (c k) (a k) r ≤ c k * Real.exp (-a k * x ^ 2)
  have a1 := gmono (h k (mem_range.1 hk)) h0 h1
  --> a1 : Real.exp (-a k * x ^ 2) ≤ Real.exp (-a k * r ^ 2)
  unfold loT; split_ifs with h
  --> h : a k = 0  ⊢ c k ≤ c k * Real.exp (-a k * x ^ 2)
  · simp [h]
  --> h : ¬a k = 0  ⊢ min 0 (c k * Real.exp (-a k * r ^ 2)) ≤ c k * Real.exp (-a k * x ^ 2)
  rcases le_total 0 (c k) with h | h
  --> h : 0 ≤ c k
  · exact min_le_of_left_le (by positivity)
  --> h : c k ≤ 0
  · exact min_le_of_right_le (by nlinarith)
lemma ricc {R v : ℝ → ℝ} (hR : Test R) (hv : Continuous v) {a b y z c lo : ℝ} (ha : 0 ≤ a) (hab : a < b) (hl : ∀ r ∈ Set.Icc a b, lo ≤ v r)
    (h : 0 ≤ c + 2 * min (a^2*lo) (b^2*lo) - max (y^2+y+a*((z-y)/(b-a))) (z^2+z+b*((z-y)/(b-a)))) :
    b*z*R b^2/2 - a*y*R a^2/2 ≤ ∫ r in a..b, 1 * ((r^2 * deriv R r^2 + c * R r^2)/2) + r^2*v r*R r^2 := by
  have e : z = y + (z-y)/(b-a)*(b-a) := by field_simp [(sub_pos.2 hab).ne']; /-> ⊢ z = y + (z - y) -/ ring
  generalize (z-y)/(b-a) = s at h e
  --> s : ℝ;  h : 0 ≤ c + 2 * min (a ^ 2 * lo) (b ^ 2 * lo) - max (y ^ 2 + y + a * s) (z ^ 2 + z + b * s)
  --> e : z = y + s * (b - a)
  have c1 := hR.smooth.continuous
  --> c1 : Continuous R
  have c2 := hR.smooth.continuous_deriv (by simp)
  --> c2 : Continuous (deriv R)
  have d r : HasDerivAt (fun r => r*(y+s*(r-a))*R r^2/2) ((y+s*(r-a)+r*s)*R r^2/2 + r*(y+s*(r-a))*R r*deriv R r) r :=
    ((((hasDerivAt_id' r).fun_mul ((((hasDerivAt_id' r).sub_const a).const_mul s).const_add y)).fun_mul ((hR.smooth.differentiable (by simp) r).hasDerivAt.fun_pow 2)).div_const 2).congr_deriv (by simp; /-> r : ℝ  ⊢ ((y + s * (r - a) + r * s) * R r ^ 2 + r * (y + s * (r - a)) * (2 * R r * deriv R r)) / 2 = (y + s * (r - a) + r * s) * R r ^ 2 / 2 + r * (y + s * (r - a)) * R r * deriv R r -/ ring)
  have := intervalIntegral.integral_eq_sub_of_hasDerivAt (a := a) (b := b) (fun r _ => d r) (Continuous.intervalIntegrable (by fun_prop) _ _)
  --> this : ∫ (y_1 : ℝ) in a..b, (y + s * (y_1 - a) + y_1 * s) * R y_1 ^ 2 / 2 + y_1 * (y + s * (y_1 - a)) * R y_1 * deriv R y_1 = b * (y + s * (b - a)) * R b ^ 2 / 2 - a * (y + s * (a - a)) * R a ^ 2 / 2
  simp only [← e, sub_self, mul_zero, add_zero] at this
  --> this : … = b * z * R b ^ 2 / 2 - a * y * R a ^ 2 / 2
  rw [← this]
  --> ⊢ ∫ (y_1 : ℝ) in a..b, (y + s * (y_1 - a) + y_1 * s) * R y_1 ^ 2 / 2 + y_1 * (y + s * (y_1 - a)) * R y_1 * deriv R y_1 ≤ …
  refine intervalIntegral.integral_mono_on hab.le (Continuous.intervalIntegrable (by fun_prop) _ _) (Continuous.intervalIntegrable (by fun_prop) _ _) fun r hr => ?_
  --> r : ℝ;  hr : r ∈ Set.Icc a b
  --> ⊢ (y + s * (r - a) + r * s) * R r ^ 2 / 2 + r * (y + s * (r - a)) * R r * deriv R r ≤ …
  have h1 : min (a^2*lo) (b^2*lo) ≤ r^2*lo := by
    rcases le_total 0 lo with h | h
    --> h : 0 ≤ lo
    · exact min_le_of_left_le (mul_le_mul_of_nonneg_right (pow_le_pow_left₀ ha hr.1 2) h)
    --> h : lo ≤ 0
    · exact min_le_of_right_le (mul_le_mul_of_nonpos_right (pow_le_pow_left₀ (ha.trans hr.1) hr.2 2) h)
  have h2 := mul_le_mul_of_nonneg_left (hl r hr) (sq_nonneg r)
  --> h2 : r ^ 2 * lo ≤ r ^ 2 * v r
  have h3 : (y+s*(r-a))^2+(y+s*(r-a))+r*s ≤ max (y^2+y+a*s) (z^2+z+b*s) := by
    have p := le_max_left (y^2+y+a*s) (z^2+z+b*s)
    --> p : y ^ 2 + y + a * s ≤ max (y ^ 2 + y + a * s) (z ^ 2 + z + b * s)
    have q := le_max_right (y^2+y+a*s) (z^2+z+b*s)
    --> q : z ^ 2 + z + b * s ≤ max (y ^ 2 + y + a * s) (z ^ 2 + z + b * s)
    generalize max (y^2+y+a*s) (z^2+z+b*s) = m at p q
    --> m : ℝ;  p : y ^ 2 + y + a * s ≤ m;  q : z ^ 2 + z + b * s ≤ m
    --> ⊢ (y + s * (r - a)) ^ 2 + (y + s * (r - a)) + r * s ≤ m
    have u := sub_nonneg.2 hr.1; have w := sub_nonneg.2 hr.2; have o := sub_pos.2 hab
    --> u : 0 ≤ r - a;  w : 0 ≤ b - r;  o : 0 < b - a
    rw [e] at q
    --> q : (y + s * (b - a)) ^ 2 + (y + s * (b - a)) + b * s ≤ m
    apply le_of_mul_le_mul_left _ o
    --> ⊢ (b - a) * ((y + s * (r - a)) ^ 2 + (y + s * (r - a)) + r * s) ≤ (b - a) * m
    have : 0 ≤ s^2*(r-a)*(b-r)*(b-a) := by positivity
    linarith [mul_le_mul_of_nonneg_left p w, mul_le_mul_of_nonneg_left q u]
  have h4 : (y+s*(r-a))^2+(y+s*(r-a))+r*s ≤ c + 2*r^2*v r := by linarith
  linarith [mul_le_mul_of_nonneg_left h4 (sq_nonneg (R r)), sq_nonneg (r*deriv R r-(y+s*(r-a))*R r)]
variable (h : Rad.Facts)
include h
lemma vA0 : ∀ k < nV, 0 ≤ vA k := h.1.2.2.1
lemma rB0 : ∀ k < nR, 0 ≤ rB k := h.1.2.2.2.1
lemma Vb {x : ℝ} (hx : 0 < x) : -0.000001 ≤ 0.0000014 / x^2 + -1 / x + GS nV vC vA x :=
  Minorant.le (g := mV) (f := fun x => 0.0000014 / x^2 + -1 / x + GS nV vC vA x) (P := pV) ((minorant_poles 0.0000014 (-1) (by norm_num)).add (.sum fun j hj => minorant_gaussian (vC j) (vA0 h j hj))) h.2.1 (by norm_num) (by simp [mV]) hx (by simp [mV, hx.le]) (by simp [mV])
lemma Rb {x : ℝ} (hx : 0 < x) (g u : ℝ) : 2*(g*u) - GS nR rC rB x * (g*g) ≤ (1/x - GS nV wC vA x) * u^2 := by
  have k {a b R V : ℝ} (h : 1 ≤ max 0 a * b) (h1 : a ≤ R) (h2 : b ≤ V) : 2*(g*u) - R*(g*g) ≤ V*u^2 := by
    rcases le_or_gt a 0 with p | p
    --> p : a ≤ 0
    · rw [max_eq_left p] at h; /-> h : 1 ≤ 0 * b -/ linarith
    --> p : 0 < a
    rw [max_eq_right p.le] at h
    --> h : 1 ≤ a * b
    have : 2*(g*u) - a*(g*g) ≤ b*u^2 := le_of_mul_le_mul_left (by nlinarith [sq_nonneg (a*g-u), sq_nonneg u]) p
    nlinarith [sq_nonneg g, sq_nonneg u]
  have m0 i : 0 ≤ mR i := div_nonneg (sub_nonneg.2 (Real.one_le_exp (by positivity))) (by norm_num)
  have e : GS nV (fun k => -wC k) vA x = -GS nV wC vA x := by simp [GS]
  rcases le_total x (mR 1500000) with p | p
  --> p : x ≤ mR 1500000
  · obtain ⟨i, hi, a, b⟩ := exists_mesh_cell mR (x := x) (m := 1500000) (by norm_num) ⟨by simp [mR, hx.le], p⟩
    --> i : ℕ;  hi : i < 1500000;  a : mR i ≤ x;  b : x ≤ mR (i + 1)
    refine k (h.2.2.1 i hi) (loG_le _ (rB0 h) (m0 _) a b) ?_
    --> ⊢ 1 / mR (i + 1) + ∑ k ∈ range nV, loG (-wC k) (vA k) (mR i) (mR (i + 1)) ≤ 1 / x - GS nV wC vA x
    linarith [loG_le (fun k => -wC k) (vA0 h) (m0 _) a b, one_div_le_one_div_of_le hx b]
  --> p : mR 1500000 ≤ x
  · refine k h.2.2.2.1 (loT_le _ (rB0 h) (m0 _) p) ?_
    --> ⊢ ∑ k ∈ range nV, loT (-wC k) (vA k) (mR 1500000) ≤ 1 / x - GS nV wC vA x
    linarith [loT_le (fun k => -wC k) (vA0 h) (m0 _) p, one_div_pos.2 hx]
omit h in lemma alp0 (x) : 0 < alp x := by unfold alp; /-> ⊢ 0 < if x = 0 then 0.56996 else 0.42996 -/ split_ifs <;> norm_num
lemma radial {x l : ℕ} (hx : x < 2) (hl : l < 6) {R : ℝ → ℝ} (hR : Test R) (hc : ∀ j < 5 - l, R (mYY x l (rcut x l j)) = 0) :
    0 ≤ radialEnergy (fun _ => 1) (fun r => GS nV (uU x) vA r / alp x) l R := by
  have ha := vA0 h
  --> ha : ∀ k < nV, 0 ≤ vA k
  obtain ⟨-, -, -, -, h1, h2, h3, h4, -⟩ := h
  --> h1 : ∀ x < 2, ∀ l < 6, ∀ i < 9000, 0 ≤ okY x l i (if rj x l i < 5 - l ∧ rcut x l (rj x l i) = i then 1000 else ryy x l i) (ryy x l (i + 1))
  --> h2 : ∀ x < 2, ∀ l < 6, 0 ≤ ryy x l 9000
  --> h3 : ∀ x < 2, ∀ l < 6, 0 ≤ ∑ k ∈ range nV, loT (uU x k) (vA k) (mYY x l 9000)
  --> h4 : ∀ x < 2, ∀ l < 6, ∀ i < 9000, mYY x l i < mYY x l (i + 1)
  have c1 := hR.smooth.continuous
  --> c1 : Continuous R
  have c2 := hR.smooth.continuous_deriv (by simp)
  --> c2 : Continuous (deriv R)
  have m0 i : 0 ≤ mYY x l i := by unfold mYY; /-> ⊢ 0 ≤ if i = 0 then 0 else |rms x l i| -/ split_ifs <;> simp
  have a0 := alp0 x
  --> a0 : 0 < alp x
  let e r := 1 * ((r^2 * deriv R r^2 + l*(l+1) * R r^2)/2) + r^2*(GS nV (uU x) vA r / alp x)*R r^2
  have ce : Continuous e := by fun_prop
  have k : ∀ i ≤ 9000, mYY x l i * ryy x l i * R (mYY x l i)^2/2 ≤ ∫ r in 0..mYY x l i, e r := by
    intro i; induction i with
    --> ⊢ 0 ≤ 9000 → mYY x l 0 * ryy x l 0 * R (mYY x l 0) ^ 2 / 2 ≤ ∫ (r : ℝ) in 0..mYY x l 0, e r
    | zero => simp [mYY]
    | succ i ih =>
      --> i : ℕ;  ih : i ≤ 9000 → mYY x l i * ryy x l i * R (mYY x l i) ^ 2 / 2 ≤ ∫ (r : ℝ) in 0..mYY x l i, e r
      --> ⊢ i + 1 ≤ 9000 → mYY x l (i + 1) * ryy x l (i + 1) * R (mYY x l (i + 1)) ^ 2 / 2 ≤ ∫ (r : ℝ) in 0..mYY x l (i + 1), e r
      intro hi
      --> hi : i + 1 ≤ 9000
      have : _ ≤ ∫ r in _.._, e r := ricc (v := fun r => GS nV (uU x) vA r / alp x) (lo := rlo x l i) hR (by fun_prop) (m0 i) (show _ < mYY x l (i+1) from h4 x hx l hl i hi)
        (fun r hr => div_le_div_of_nonneg_right (loG_le _ ha (m0 _) hr.1 hr.2) a0.le) (h1 x hx l hl i hi)
      --> this : mYY x l (i + 1) * ryy x l (i + 1) * R (mYY x l (i + 1)) ^ 2 / 2 - (mYY x l i * if rj x l i < 5 - l ∧ rcut x l (rj x l i) = i then 1000 else ryy x l i) * R (mYY x l i) ^ 2 / 2 ≤ ∫ (r : ℝ) in mYY x l i..mYY x l (i + 1), e r
      rw [← intervalIntegral.integral_add_adjacent_intervals (b := mYY x l i) (ce.intervalIntegrable _ _) (ce.intervalIntegrable _ _)]
      --> ⊢ … ≤ (∫ (x : ℝ) in 0..mYY x l i, e x) + ∫ (x : ℝ) in mYY x l i..mYY x l (i + 1), e x
      have ih := ih (by omega)
      --> ih : mYY x l i * ryy x l i * R (mYY x l i) ^ 2 / 2 ≤ ∫ (r : ℝ) in 0..mYY x l i, e r
      split_ifs at this with p
      --> p : rj x l i < 5 - l ∧ rcut x l (rj x l i) = i
      --> this : … - mYY x l i * 1000 * R (mYY x l i) ^ 2 / 2 ≤ …
      · have q := hc _ p.1; rw [p.2] at q; rw [q] at this ih; /-> ih : mYY x l i * ryy x l i * 0 ^ 2 / 2 ≤ ∫ (r : ℝ) in 0..mYY x l i, e r;  this : … - mYY x l i * 1000 * 0 ^ 2 / 2 ≤ …;  q : R (mYY x l i) = 0 -/ linarith
      --> p : ¬(rj x l i < 5 - l ∧ rcut x l (rj x l i) = i)
      --> this : … - mYY x l i * ryy x l i * R (mYY x l i) ^ 2 / 2 ≤ …
      · linarith
  change 0 ≤ ∫ r in Set.Ioi 0, e r
  by_cases I : IntegrableOn e (Set.Ioi 0)
  swap; /-> I : ¬IntegrableOn e (Set.Ioi 0) volume -/ · rw [integral_undef I]
  --> I : IntegrableOn e (Set.Ioi 0) volume
  rw [← intervalIntegral.integral_interval_add_Ioi I (I.mono_set (Set.Ioi_subset_Ioi (m0 9000)))]
  --> ⊢ 0 ≤ (∫ (x : ℝ) in 0..mYY x l 9000, e x) + ∫ (x : ℝ) in Set.Ioi (mYY x l 9000), e x ∂volume
  have := h2 x hx l hl; have := m0 9000
  --> this✝ : 0 ≤ ryy x l 9000;  this : 0 ≤ mYY x l 9000
  refine add_nonneg (le_trans (by positivity) (k 9000 le_rfl)) (setIntegral_nonneg measurableSet_Ioi fun r hr => ?_)
  --> r : ℝ;  hr : r ∈ Set.Ioi (mYY x l 9000)  ⊢ 0 ≤ e r
  have := (h3 x hx l hl).trans (loT_le _ ha (m0 _) (le_of_lt hr))
  --> this : 0 ≤ GS nV (uU x) vA r
  simp only [e]; /-> ⊢ 0 ≤ 1 * ((r ^ 2 * deriv R r ^ 2 + ↑l * (↑l + 1) * R r ^ 2) / 2) + r ^ 2 * (GS nV (uU x) vA r / alp x) * R r ^ 2 -/ positivity
def UU (x : ℕ) (c y : Space) := GS nV (uU x) vA ‖y - c‖
lemma tUU (x c) : Tempered (UU x c) := tempGS _ (vA0 h) (by fun_prop)
lemma count {x : ℕ} (hx : x < 2) (c : Space) : IndexLE Trial (fun f => form₁ (fun y => UU x c y / alp x) f f) 55 := by
  have := tUU h x c
  --> this : Tempered (UU x c)
  have w : Weight fun y => UU x c y / alp x := by fun_prop
  suffices FewBelow Test (form₁ fun y => UU x c y / alp x) 0 55 by simpa [FewBelow] using fewBelow_trial w this
  refine IndexLE.of_conditions (isL2Form_form₁ w).test.1.1 ((range 5).sigma fun l : ℕ => Icc (-l:ℤ) l ×ˢ range (5-l))
    (fun a f => partialWave c a.1 a.2.1 f (mYY x a.1 (rcut x a.1 a.2.2))) (fun a _ t f g hf hg => ?_) (by decide) fun f hf H => ?_
  --> a : (_ : ℕ) × ℤ × ℕ;  x✝ : a ∈ (range 5).sigma fun l => Icc (-↑l) ↑l ×ˢ range (5 - l);  t : ℝ
  --> f g : Space → ℝ;  hf : Test f;  hg : Test g
  --> ⊢ (fun f => partialWave c a.fst a.snd.1 f (mYY x a.fst (rcut x a.fst a.snd.2))) (t • f + g) = t * (fun f => partialWave c a.fst a.snd.1 f (mYY x a.fst (rcut x a.fst a.snd.2))) f + (fun f => partialWave c a.fst a.snd.1 f (mYY x a.fst (rcut x a.fst a.snd.2))) g
  · have c1 := hf.smooth.continuous; have c2 := hg.smooth.continuous
    --> c1 : Continuous f;  c2 : Continuous g
    simp only [partialWave, Pi.add_apply, Pi.smul_apply, smul_eq_mul, mul_add, mul_left_comm _ t]
    --> ⊢ ∫ (ω : Space), t * (solidHarmonic a.fst a.snd.1 ω * f (c + mYY x a.fst (rcut x a.fst a.snd.2) • ω)) + solidHarmonic a.fst a.snd.1 ω * g (c + mYY x a.fst (rcut x a.fst a.snd.2) • ω) ∂solidAngle = t * ∫ (ω : Space), solidHarmonic a.fst a.snd.1 ω * f (c + mYY x a.fst (rcut x a.fst a.snd.2) • ω) ∂solidAngle + ∫ (ω : Space), solidHarmonic a.fst a.snd.1 ω * g (c + mYY x a.fst (rcut x a.fst a.snd.2) • ω) ∂solidAngle
    rw [integral_add, integral_const_mul] <;> exact integrable_solidAngle (by fun_prop)
  --> f : Space → ℝ;  hf : Test f
  --> H : ∀ a ∈ (range 5).sigma fun l => Icc (-↑l) ↑l ×ˢ range (5 - l), partialWave c a.fst a.snd.1 f (mYY x a.fst (rcut x a.fst a.snd.2)) = 0
  --> ⊢ 0 ≤ form₁ (fun y => UU x c y / alp x) f f - 0 * ∫ (x : Space), f x ^ 2
  have := sum_radialEnergy_le (w := fun _ => 1) (v := fun r => GS nV (uU x) vA r / alp x) c 5 hf (by simp) continuous_const.locallyIntegrable (Continuous.locallyIntegrable (by fun_prop)) (by fun_prop) (by fun_prop) fun R hR => radial h hx (by norm_num) hR (by simp)
  --> this : ∑ l ∈ range 5, ∑ m ∈ Icc (-↑l) ↑l, radialEnergy (fun x => 1) (fun r => GS nV (uU x) vA r / alp x) l (partialWave c l m f) ≤ ∫ (x_1 : Space), 1 * (gradSq f x_1 / 2) + GS nV (uU x) vA ‖x_1 - c‖ / alp x * f x_1 ^ 2
  refine (le_trans (sum_nonneg fun l hl => sum_nonneg fun m hm => radial h hx (by simp at hl; omega) (test_partialWave hf _ _ _) fun j hj => H ⟨l, m, j⟩ (mem_sigma.2 ⟨hl, mem_product.2 ⟨hm, mem_range.2 hj⟩⟩)) this).trans_eq ?_
  --> ⊢ ∫ (x_1 : Space), 1 * (gradSq f x_1 / 2) + GS nV (uU x) vA ‖x_1 - c‖ / alp x * f x_1 ^ 2 = …
  simp [form₁, gradSq, UU, sq, sum_div]
end L
end
end

-- Module Mom
section
noncomputable section
namespace L
open QM Numerics Finset
def TS : Submodule ℝ (Space → ℝ) := (isSubspace_trial (X := Space)).submodule
@[fun_prop] lemma TS.t (f : TS) : Trial f.1 := f.2
def mkB {Q} (h : IsForm (Trial (E := Space)) Q) : TS →ₗ[ℝ] TS →ₗ[ℝ] ℝ :=
  have a (f g k : TS) : Q f.1 (g+k).1 = Q f.1 g.1 + Q f.1 k.1 := by simpa using h.linear f.1 f.2 1 g.1 k.1 g.2 k.2
  have b (t : ℝ) (f g : TS) : Q f.1 (t • g).1 = t • Q f.1 g.1 := by
    have z : Q f.1 0 = 0 := by simpa using a f 0 0
    simpa [z] using h.linear f.1 f.2 t g.1 0 g.2 h.zero
  have s (f g : TS) := h.symm f.1 g.1 f.2 g.2
  LinearMap.mk₂ ℝ (fun f g => Q f.1 g.1) (fun f g k => by simp only [s _ k, a]) (fun t f k => by simp only [s _ k, b]) a b
def ip : TS →ₗ[ℝ] TS →ₗ[ℝ] ℝ := mkB (isForm_potential (Weight.const 1))
lemma ip_eq (f g : TS) : ip f g = ∫ x, f.1 x * g.1 x := by simp [ip, mkB]
lemma ipc (f g) : ip f g = ip g f := by simp only [ip_eq, mul_comm]
lemma ip0 (f) : 0 ≤ ip f f := by rw [ip_eq]; exact integral_nonneg fun _ => mul_self_nonneg _
lemma sX0 (s) : 0 < sX s := by unfold sX; /-> ⊢ 0 < if 0 < sE s then sE s else 1 -/ split_ifs <;> simp [*]
def cen (g c : ℕ) : Space := !₂[0, 0, c * tG g]
def gt (g s : ℕ) (l : ℕ → ℕ) := gto (sX s) (cen g (sC s)) fun k => l k
@[fun_prop] lemma tgt (g s l) : Trial (gt g s l) := trial_gto (sX0 s)
lemma mi {p : ℝ} (hp : 0 < p) (n : ℕ) : Integrable fun x : ℝ => x^n * Real.exp (-p*x^2) := by
  simpa using integrable_rpow_mul_exp_neg_mul_sq hp (s := n) (by linarith [n.cast_nonneg (α := ℝ)])
lemma m0 {p : ℝ} (hp : 0 < p) (n : ℕ) : ∫ x : ℝ, x^n * Real.exp (-p*x^2) = √(Real.pi/p) * (mom n / (2*p)^(n/2)) := by
  have k (n : ℕ) : ∫ x : ℝ, x^(n+1) * Real.exp (-p*x^2) = n * (∫ x : ℝ, x^(n-1) * Real.exp (-p*x^2)) / (2*p) := by
    have := integral_eq_zero_of_hasDerivAt_of_integrable (f' := fun x => n * (x^(n-1) * Real.exp (-p*x^2)) - 2*p*(x^(n+1) * Real.exp (-p*x^2)))
      (fun x => ((hasDerivAt_pow n x).fun_mul ((hasDerivAt_pow 2 x).const_mul (-p)).exp).congr_deriv (by simp; ring)) (((mi hp _).const_mul _).sub ((mi hp _).const_mul _)) (mi hp n)
    --> this : ∫ (x : ℝ), ↑n * (x ^ (n - 1) * Real.exp (-p * x ^ 2)) - 2 * p * (x ^ (n + 1) * Real.exp (-p * x ^ 2)) = 0
    rw [integral_sub ((mi hp _).const_mul _) ((mi hp _).const_mul _), integral_const_mul, integral_const_mul] at this
    --> this : (↑n * ∫ (a : ℝ), a ^ (n - 1) * Real.exp (-p * a ^ 2)) - 2 * p * ∫ (a : ℝ), a ^ (n + 1) * Real.exp (-p * a ^ 2) = 0
    rw [eq_div_iff (by positivity)]; /-> ⊢ (∫ (x : ℝ), x ^ (n + 1) * Real.exp (-p * x ^ 2)) * (2 * p) = ↑n * … -/ linarith
  induction n using Nat.twoStepInduction with
  --> ⊢ ∫ (x : ℝ), x ^ 0 * Real.exp (-p * x ^ 2) = √(Real.pi / p) * (mom 0 / (2 * p) ^ (0 / 2))
  | zero => rw [mom]; /-> ⊢ … = √(Real.pi / p) * ((if 0 = 0 then 1 else if 0 = 1 then 0 else ↑(0 - 1) * mom (0 - 2)) / (2 * p) ^ (0 / 2)) -/ simpa using integral_gaussian p
  --> ⊢ ∫ (x : ℝ), x ^ 1 * Real.exp (-p * x ^ 2) = √(Real.pi / p) * (mom 1 / (2 * p) ^ (1 / 2))
  | one => rw [k 0, mom]; /-> ⊢ (↑0 * ∫ (x : ℝ), x ^ (0 - 1) * Real.exp (-p * x ^ 2)) / (2 * p) = √(Real.pi / p) * ((if 1 = 0 then 1 else if 1 = 1 then 0 else ↑(1 - 1) * mom (1 - 2)) / (2 * p) ^ (1 / 2)) -/ simp
  --> ih : ∫ (x : ℝ), x ^ n * Real.exp (-p * x ^ 2) = √(Real.pi / p) * (mom n / (2 * p) ^ (n / 2))
  --> a✝ : ∫ (x : ℝ), x ^ (n + 1) * Real.exp (-p * x ^ 2) = √(Real.pi / p) * (mom (n + 1) / (2 * p) ^ ((n + 1) / 2))
  --> ⊢ ∫ (x : ℝ), x ^ (n + 2) * Real.exp (-p * x ^ 2) = √(Real.pi / p) * (mom (n + 2) / (2 * p) ^ ((n + 2) / 2))
  | more n ih _ => rw [k, Nat.add_sub_cancel, ih, mom.eq_1 (n+2)]; simp; /-> ⊢ (↑n + 1) * (√(Real.pi / p) * (mom n / (2 * p) ^ (n / 2))) / (2 * p) = √(Real.pi / p) * ((↑n + 1) * mom n / (2 * p) ^ (n / 2 + 1)) -/ ring
lemma modd (n : ℕ) (h : n % 2 = 1) : mom n = 0 := by
  induction n using Nat.twoStepInduction with
  | zero => omega
  | one => rw [mom]; simp
  | more n ih _ => rw [mom]; simp [ih (by omega)]
lemma m1 {p : ℝ} (hp : 0 < p) (A P : ℝ) (k : ℕ) : ∫ x : ℝ, (x-A)^k * Real.exp (-p*(x-A-P)^2) = √(Real.pi/p) * ∑ j ∈ range (k+1), k.choose j * P^(k-j) * (mom j / (2*p)^(j/2)) := by
  rw [← integral_add_right_eq_self _ (P+A)]
  --> ⊢ ∫ (x : ℝ), (x + (P + A) - A) ^ k * Real.exp (-p * (x + (P + A) - A - P) ^ 2) ∂volume = …
  simp only [← add_assoc, add_sub_cancel_right, add_pow, sum_mul, mul_sum]
  --> ⊢ ∫ (x : ℝ), ∑ i ∈ range (k + 1), x ^ i * P ^ (k - i) * ↑(k.choose i) * Real.exp (-p * x ^ 2) ∂volume = ∑ i ∈ range (k + 1), √(Real.pi / p) * (↑(k.choose i) * P ^ (k - i) * (mom i / (2 * p) ^ (i / 2)))
  have e (x : ℝ) (j : ℕ) (a b c : ℝ) : x^j*a*b*c = b*a*(x^j*c) := by ring
  simp only [e]
  --> ⊢ ∫ (x : ℝ), ∑ x_1 ∈ range (k + 1), ↑(k.choose x_1) * P ^ (k - x_1) * (x ^ x_1 * Real.exp (-p * x ^ 2)) ∂volume = …
  rw [integral_finsetSum _ fun j _ => (mi hp j).const_mul _]
  --> ⊢ ∑ i ∈ range (k + 1), ∫ (a : ℝ), ↑(k.choose i) * P ^ (k - i) * (a ^ i * Real.exp (-p * a ^ 2)) = …
  simp only [integral_const_mul, m0 hp]; congr! 1; /-> a✝ : x✝ ∈ range (k + 1)  ⊢ ↑(k.choose x✝) * P ^ (k - x✝) * (√(Real.pi / p) * (mom x✝ / (2 * p) ^ (x✝ / 2))) = √(Real.pi / p) * (↑(k.choose x✝) * P ^ (k - x✝) * (mom x✝ / (2 * p) ^ (x✝ / 2))) -/ ring
def pu (g u : ℕ) (y : Space) := puC u * Real.exp (-vA (u%33) * ‖y - cen g (u/33)‖^2)
def Pw (g w : ℕ) (y : Space) := ∑ k ∈ range (puN w), pu g (33*w+k) y
def Raw (g s r w z n k : ℕ) : ℝ := ∑ a ∈ range (puN w), ∑ b ∈ range (puN z), pref g s r (33*w+a) (33*z+b) * rawT g s r (33*w+a) (33*z+b) n k
def Mo (g s r w z n k : ℕ) : ℝ := ∑ j ∈ range (k+1), k.choose j * mom j / 2^(n+j/2) * Raw g s r w z (n+j/2) (k-j)
variable (h : Rad.Facts)
include h
lemma tpu (g u) : Tempered (pu g u) := (Tempered.const _).mul (Tempered.gaussian (by fun_prop) (vA0 h _ (Nat.mod_lt _ (by decide))))
lemma tPw (g w) : Tempered (Pw g w) := Tempered.sum _ fun _ _ => tpu h _ _
lemma m3 (g s r u v : ℕ) (l : ℕ → ℕ) : ∫ y, pu g u y * pu g v y * (gt g s l y * gt g r 0 y) =
    mom (l 0) * mom (l 1) * ∑ j ∈ range (l 2+1), (l 2).choose j * mom j / 2^(l 0/2+l 1/2+j/2) * (pref g s r u v * rawT g s r u v (l 0/2+l 1/2+j/2) (l 2-j)) := by
  have e0 s u : 0 < pE s u := add_pos_of_pos_of_nonneg (sX0 s) (vA0 h _ (Nat.mod_lt _ (by decide)))
  have hp := add_pos (e0 s u) (e0 r v)
  --> hp : 0 < pE s u + pE r v
  have ip (x : ℝ) (n : ℕ) : (if n = 0 then 1 else x^n) = x^n := by split_ifs <;> simp [*]
  simp only [pref, rawT, ip]
  --> ⊢ … = mom (l 0) * mom (l 1) * ∑ x ∈ range (l 2 + 1), ↑((l 2).choose x) * mom x / 2 ^ (l 0 / 2 + l 1 / 2 + x / 2) * (puC u * puC v * (Real.exp ((pS g (sC s) s u + pS g (sC s) r v) ^ 2 / (pE s u + pE r v) - (pQ2 g (sC s) s u + pQ2 g (sC s) r v)) * √(Real.pi / (pE s u + pE r v)) ^ 3) * ((pS g (sC s) s u + pS g (sC s) r v) ^ (l 2 - x) / (pE s u + pE r v) ^ (l 0 / 2 + l 1 / 2 + x / 2 + (l 2 - x))))
  generalize ep : pE s u + pE r v = p at *
  --> p : ℝ;  ep : pE s u + pE r v = p;  hp : 0 < p
  --> ⊢ … = mom (l 0) * mom (l 1) * ∑ x ∈ range (l 2 + 1), … * (puC u * puC v * (Real.exp (… / p - …) * √(Real.pi / p) ^ 3) * (… / p ^ …))
  generalize eS : pS g (sC s) s u + pS g (sC s) r v = S
  --> S : ℝ;  eS : pS g (sC s) s u + pS g (sC s) r v = S
  --> ⊢ … = mom (l 0) * mom (l 1) * ∑ x ∈ range (l 2 + 1), … * (puC u * puC v * (Real.exp (S ^ 2 / p - …) * √(Real.pi / p) ^ 3) * (S ^ (l 2 - x) / …))
  generalize eQ : pQ2 g (sC s) s u + pQ2 g (sC s) r v = Q
  --> Q : ℝ;  eQ : pQ2 g (sC s) s u + pQ2 g (sC s) r v = Q
  --> ⊢ … = mom (l 0) * mom (l 1) * ∑ x ∈ range (l 2 + 1), … * (puC u * puC v * (Real.exp (S ^ 2 / p - Q) * √(Real.pi / p) ^ 3) * …)
  have e y : pu g u y * pu g v y * (gt g s l y * gt g r 0 y) = puC u * puC v * Real.exp (S^2/p-Q) * ∏ k : Fin 3, ![fun x : ℝ => x^l 0*Real.exp (-p*x^2), fun x => x^l 1*Real.exp (-p*x^2), fun x => (x-sC s*tG g)^l 2*Real.exp (-p*(x-sC s*tG g-S/p)^2)] k (y k) := by
    have : Real.exp (-vA (u%33) * ‖y - cen g (u/33)‖^2) * Real.exp (-vA (v%33) * ‖y - cen g (v/33)‖^2) * Real.exp (-sX s * ‖y - cen g (sC s)‖^2) * Real.exp (-sX r * ‖y - cen g (sC r)‖^2) = Real.exp (S^2/p-Q) * Real.exp (-p*y 0^2) * Real.exp (-p*y 1^2) * Real.exp (-p*(y 2-sC s*tG g-S/p)^2) := by
      have q (z : ℝ) : -p*(z-S/p)^2 = -p*z^2+2*S*z-S^2/p := by field_simp; /-> ⊢ -(p * z - S) ^ 2 = p * z * (-(p * z) + S * 2) - S ^ 2 -/ ring
      simp only [← Real.exp_add, q]; congr 1
      --> ⊢ -vA (u % 33) * ‖y - cen g (u / 33)‖ ^ 2 + -vA (v % 33) * ‖y - cen g (v / 33)‖ ^ 2 + -sX s * ‖y - cen g (sC s)‖ ^ 2 + -sX r * ‖y - cen g (sC r)‖ ^ 2 = S ^ 2 / p - Q + -p * y.ofLp 0 ^ 2 + -p * y.ofLp 1 ^ 2 + (-p * (y.ofLp 2 - ↑(sC s) * tG g) ^ 2 + 2 * S * (y.ofLp 2 - ↑(sC s) * tG g) - S ^ 2 / p)
      generalize S^2/p = o
      --> o : ℝ  ⊢ … = o - Q + -p * y.ofLp 0 ^ 2 + -p * y.ofLp 1 ^ 2 + (… - o)
      subst ep eS eQ
      --> hp : 0 < pE s u + pE r v
      --> q : ∀ (z : ℝ), -(pE s u + pE r v) * (z - (pS g (sC s) s u + pS g (sC s) r v) / (pE s u + pE r v)) ^ 2 = -(pE s u + pE r v) * z ^ 2 + 2 * (pS g (sC s) s u + pS g (sC s) r v) * z - (pS g (sC s) s u + pS g (sC s) r v) ^ 2 / (pE s u + pE r v)
      --> ⊢ … = o - (pQ2 g (sC s) s u + pQ2 g (sC s) r v) + -(pE s u + pE r v) * y.ofLp 0 ^ 2 + -(pE s u + pE r v) * y.ofLp 1 ^ 2 + (-(pE s u + pE r v) * (y.ofLp 2 - ↑(sC s) * tG g) ^ 2 + 2 * (pS g (sC s) s u + pS g (sC s) r v) * (y.ofLp 2 - ↑(sC s) * tG g) - o)
      simp [EuclideanSpace.real_norm_sq_eq, Fin.sum_univ_three, cen, pE, pS, pQ2, dif]; ring
    simp [pu, gt, gto, Fin.prod_univ_three, cen] at this ⊢
    --> this : Real.exp (-(vA (u % 33) * ‖y - !₂[0, 0, ↑(u / 33) * tG g]‖ ^ 2)) * Real.exp (-(vA (v % 33) * ‖y - !₂[0, 0, ↑(v / 33) * tG g]‖ ^ 2)) * Real.exp (-(sX s * ‖y - !₂[0, 0, ↑(sC s) * tG g]‖ ^ 2)) * Real.exp (-(sX r * ‖y - !₂[0, 0, ↑(sC r) * tG g]‖ ^ 2)) = Real.exp (S ^ 2 / p - Q) * Real.exp (-(p * y.ofLp 0 ^ 2)) * Real.exp (-(p * y.ofLp 1 ^ 2)) * Real.exp (-(p * …))
    --> ⊢ (long)
    linear_combination puC u * puC v * y 0^l 0 * y 1^l 1 * (y 2-sC s*tG g)^l 2 * this
  simp only [e]
  --> ⊢ ∫ (y : Space), puC u * puC v * Real.exp (S ^ 2 / p - Q) * ∏ x, ![fun x => x ^ l 0 * Real.exp (-p * x ^ 2), fun x => x ^ l 1 * Real.exp (-p * x ^ 2), fun x => (x - ↑(sC s) * tG g) ^ l 2 * Real.exp (-p * (x - ↑(sC s) * tG g - S / p) ^ 2)] x (y.ofLp x) = …
  rw [integral_const_mul, HermiteGaussian.integral_prod_coord, Fin.prod_univ_three]
  --> ⊢ … * (((∫ (x : ℝ), … 0 x) * ∫ (x : ℝ), ![fun x => x ^ l 0 * Real.exp (-p * x ^ 2), fun x => x ^ l 1 * Real.exp (-p * x ^ 2), fun x => (x - ↑(sC s) * tG g) ^ l 2 * Real.exp (-p * (x - ↑(sC s) * tG g - S / p) ^ 2)] 1 x) * ∫ (x : ℝ), ![fun x => x ^ l 0 * Real.exp (-p * x ^ 2), fun x => x ^ l 1 * Real.exp (-p * x ^ 2), fun x => (x - ↑(sC s) * tG g) ^ l 2 * Real.exp (-p * (x - ↑(sC s) * tG g - S / p) ^ 2)] 2 x) = …
  simp only [Matrix.cons_val, m0 hp, m1 hp, mul_sum]
  --> ⊢ ∑ i ∈ range (l 2 + 1), … * (√(Real.pi / p) * (mom (l 0) / (2 * p) ^ (l 0 / 2)) * (√(Real.pi / p) * (mom (l 1) / (2 * p) ^ (l 1 / 2))) * (√(Real.pi / p) * (↑((l 2).choose i) * (S / p) ^ (l 2 - i) * (mom i / (2 * p) ^ (i / 2))))) = ∑ i ∈ range (l 2 + 1), mom (l 0) * mom (l 1) * (↑((l 2).choose i) * mom i / 2 ^ (l 0 / 2 + l 1 / 2 + i / 2) * (… * (S ^ (l 2 - i) / p ^ (l 0 / 2 + l 1 / 2 + i / 2 + (l 2 - i)))))
  generalize Real.exp _ = o; generalize √_ = w
  --> o w : ℝ
  --> ⊢ ∑ i ∈ range (l 2 + 1), puC u * puC v * o * (w * (mom (l 0) / (2 * p) ^ (l 0 / 2)) * (w * (mom (l 1) / (2 * p) ^ (l 1 / 2))) * (w * …)) = ∑ i ∈ range (l 2 + 1), mom (l 0) * mom (l 1) * (… * (puC u * puC v * (o * w ^ 3) * …))
  congr! 1; simp only [pow_add, mul_pow, div_pow]; /-> a✝ : x✝ ∈ range (l 2 + 1)  ⊢ (long) -/ field_simp
lemma m4 (g s r w z : ℕ) (l : ℕ → ℕ) : ∫ y, Pw g w y * Pw g z y * (gt g s l y * gt g r 0 y) = mom (l 0) * mom (l 1) * Mo g s r w z (l 0/2+l 1/2) (l 2) := by
  have := tpu h
  --> this : ∀ (g u : ℕ), Tempered (pu g u)
  simp only [Pw, sum_mul_sum]; simp only [sum_mul]
  --> ⊢ ∫ (y : Space), ∑ x ∈ range (puN w), ∑ i ∈ range (puN z), pu g (33 * w + x) y * pu g (33 * z + i) y * (gt g s l y * gt g r 0 y) = …
  simp (disch := fun_prop) only [integral_finsetSum]
  --> ⊢ ∑ x ∈ range (puN w), ∑ i ∈ range (puN z), ∫ (a : Space), pu g (33 * w + x) a * pu g (33 * z + i) a * (gt g s l a * gt g r 0 a) = …
  simp only [m3 h, Mo, Raw, mul_sum, sum_comm (t := range (l 2+1)) (β := ℝ)]
lemma m5 (g s r w z : ℕ) (l m : ℕ → ℕ) : ∫ y, Pw g w y * Pw g z y * (gt g s l y * gt g r m y) = if (l 0+m 0)%2 = 1 ∨ (l 1+m 1)%2 = 1 then 0 else
    mom (l 0+m 0) * mom (l 1+m 1) * ∑ j ∈ range (m 2+1), bino g (sC s) (sC r) (m 2) j * Mo g s r w z ((l 0+m 0)/2+(l 1+m 1)/2) (l 2+j) := by
  have := tPw h
  --> this : ∀ (g w : ℕ), Tempered (Pw g w)
  have e y : Pw g w y * Pw g z y * (gt g s l y * gt g r m y) = ∑ j ∈ range (m 2+1), bino g (sC s) (sC r) (m 2) j * (Pw g w y * Pw g z y * (gt g s (fun k : ℕ => l k + if k = 2 then j else m k) y * gt g r 0 y)) := by
    simp [gt, gto, Fin.prod_univ_three, cen, bino]
    rw [show y 2 - sC r*tG g = (y 2 - sC s*tG g) + dif (sC r) (sC s) * tG g by unfold dif; ring, add_pow]
    simp only [mul_sum, sum_mul, pow_add]; congr! 1; /-> a✝ : x✝ ∈ range (m 2 + 1)  ⊢ (long) -/ ring
  simp only [e]
  --> ⊢ ∫ (y : Space), ∑ j ∈ range (m 2 + 1), bino g (sC s) (sC r) (m 2) j * (Pw g w y * Pw g z y * (gt g s (fun k => l k + if k = 2 then j else m k) y * gt g r 0 y)) = …
  simp (disch := fun_prop) only [integral_finsetSum, integral_const_mul, m4 h]
  --> ⊢ ∑ x ∈ range (m 2 + 1), bino g (sC s) (sC r) (m 2) x * (mom (l 0 + if 0 = 2 then x else m 0) * mom (l 1 + if 1 = 2 then x else m 1) * Mo g s r w z ((l 0 + if 0 = 2 then x else m 0) / 2 + (l 1 + if 1 = 2 then x else m 1) / 2) (l 2 + if True then x else m 2)) = …
  by_cases p : (l 0+m 0)%2 = 1 ∨ (l 1+m 1)%2 = 1
  --> p : (l 0 + m 0) % 2 = 1 ∨ (l 1 + m 1) % 2 = 1
  · rw [if_pos p]; /-> ⊢ ∑ x ∈ range (m 2 + 1), bino g (sC s) (sC r) (m 2) x * (mom (l 0 + if 0 = 2 then x else m 0) * mom (l 1 + if 1 = 2 then x else m 1) * Mo g s r w z ((l 0 + if 0 = 2 then x else m 0) / 2 + (l 1 + if 1 = 2 then x else m 1) / 2) (l 2 + if True then x else m 2)) = 0 -/ rcases p with p | p <;> simp [modd _ p]
  --> p : ¬((l 0 + m 0) % 2 = 1 ∨ (l 1 + m 1) % 2 = 1)
  rw [if_neg p, mul_sum]; congr! 1; simp; /-> a✝ : x✝ ∈ range (m 2 + 1)  ⊢ bino g (sC s) (sC r) (m 2) x✝ * (mom (l 0 + m 0) * mom (l 1 + m 1) * Mo g s r w z ((l 0 + m 0) / 2 + (l 1 + m 1) / 2) (l 2 + x✝)) = mom (l 0 + m 0) * mom (l 1 + m 1) * (bino g (sC s) (sC r) (m 2) x✝ * Mo g s r w z ((l 0 + m 0) / 2 + (l 1 + m 1) / 2) (l 2 + x✝)) -/ ring
def Atm (g w s : ℕ) (l : ℕ → ℕ) : TS := ⟨fun y => Pw g w y * gt g s l y, (tgt g s l).tempered_mul (tPw h g w)⟩
def Op (g p b : ℕ) : TS := ∑ e ∈ range (bN b), ∑ q ∈ range (oN p), oC p b e q • Atm h g (min p 2) (bS b) (oL p b e q)
lemma Pw2 (g y) : Pw g 2 y = 1 := by simp [Pw, puN, pu, puC, h.1.1]
omit h in lemma PwU (g y) {x : ℕ} (hx : x < 2) : Pw g x y = UU x (cen g x) y := by
  simp only [Pw, puN, hx.ne, if_false, UU, GS, nV]
  --> ⊢ ∑ x_1 ∈ range 33, pu g (33 * x + x_1) y = ∑ k ∈ range 33, uU x k * Real.exp (-vA k * ‖y - cen g x‖ ^ 2)
  refine sum_congr rfl fun k hk => ?_
  --> k : ℕ;  hk : k ∈ range 33  ⊢ pu g (33 * x + k) y = uU x k * Real.exp (-vA k * ‖y - cen g x‖ ^ 2)
  have : k < 33 := mem_range.1 hk
  simp only [pu, puC, show (33*x+k)/33 = x by omega, show (33*x+k)%33 = k by omega, hx.ne, if_false]
def chi (g b : ℕ) (y : Space) := ∑ e ∈ range (bN b), bC b e * gt g (bS b) (bL b e) y
omit h in @[fun_prop] lemma tchi (g b) : Trial (chi g b) := by unfold chi; /-> ⊢ Trial fun y => ∑ e ∈ range (bN b), bC b e * gt g (bS b) (bL b e) y -/ fun_prop
omit h in lemma oL_eq {p} (hp : p ≠ 3) (b e q) : oL p b e q = bL b e := by ext; /-> ⊢ oL p b e q x✝ = bL b e x✝ -/ simp [oL, hp]
lemma Op_eq (g b y) {p} (hp : p < 3) : (Op h g p b).1 y = Pw g p y * chi g b y := by
  simp [Op, oN, oC, hp.ne, oL_eq hp.ne, Atm, chi, show min p 2 = p by omega, mul_sum, mul_left_comm]
lemma Op3 (g b y) : (Op h g 3 b).1 y = ∑ e ∈ range (bN b), bC b e * lap (gt g (bS b) (bL b e)) y := by
  simp only [Op, Submodule.coe_sum, Finset.sum_apply]
  --> ⊢ ∑ x ∈ range (bN b), ∑ c ∈ range (oN 3), ↑(oC 3 b x c • Atm h g (min 3 2) (bS b) (oL 3 b x c)) y = …
  congr! 1
  --> a✝ : x✝ ∈ range (bN b)
  --> ⊢ ∑ c ∈ range (oN 3), ↑(oC 3 b x✝ c • Atm h g (min 3 2) (bS b) (oL 3 b x✝ c)) y = bC b x✝ * lap (gt g (bS b) (bL b x✝)) y
  simp [oN, oC, Atm, Pw2 h, gt, lap_gto, sum_range_succ, Fin.sum_univ_three, lC, gto, Fin.prod_univ_three, oL]; ring
end L
end
end

-- Module Sos
def Sos.Facts : Prop :=
  (∀ «g» : ℕ, «g» < Numerics.«nG» → (∀ «z» : ℕ, «z» < (Numerics.«nZ») → (Numerics.psd (Numerics.«zS» «z») fun «x» «y» : ℕ => (Numerics.«zM» «g» «z» «x» «y»)))) ∧
  (∀ «k» : ℕ, «k» < (3 : ℕ) → (∀ «p» : ℕ, «p» < (Numerics.«nS») → (∀ «q» : ℕ, «q» < (Numerics.«nS») → (∀ «i» : ℕ, «i» < (Numerics.«nS») → ((«i» < (Numerics.«hi3» «k» «p» «q»)) ∨ ((Numerics.«kN» (Numerics.«idk» «k» «i» «p» «q»)) = (0 : ℕ))))))) ∧
  (∀ «g» : ℕ, «g» < Numerics.«nG» → (((0 : ℝ) ≤ (Numerics.«nu0» «g»)) ∧ ((0 : ℝ) ≤ (Numerics.«nu1» «g»)))) ∧
  True
section
noncomputable section
namespace L
open QM Numerics Finset SpinOrbitals
lemma posK (h : Sos.Facts) {g} (hg : g < nG) : PosKernel (kern g) := by
  have k1 : PosKernel fun x y : ℕ × ℕ => ∑ b ∈ range (2*nZ), ∑ p ∈ range (zS (b/2)), ∑ q ∈ range (zS (b/2)), (if x = (b,p) then 1 else 0) * zM g (b/2) p q * (if y = (b,q) then 1 else 0) :=
    PosKernel.sum fun b hb => posKernel_of_psd (h.1 g hg _ (by simp at hb; omega)) (fun a _ b _ => by simp only [zM, max_comm, min_comm]) _
  have k2 : PosKernel fun x y : ℕ × ℕ => if x.1 = y.1 ∧ x.1/2 < nZ ∧ x.2 < zS (x.1/2) ∧ y.2 < zS (x.1/2) then zM g (x.1/2) x.2 y.2 else 0 := by
    refine k1.congr fun ⟨a,b⟩ ⟨c,d⟩ => ?_
    --> x✝¹ x✝ : ℕ × ℕ;  a b c d : ℕ
    --> ⊢ (∑ b_1 ∈ range (2 * nZ), ∑ p ∈ range (zS (b_1 / 2)), ∑ q ∈ range (zS (b_1 / 2)), (if (a, b) = (b_1, p) then 1 else 0) * zM g (b_1 / 2) p q * if (c, d) = (b_1, q) then 1 else 0) = if (a, b).1 = (c, d).1 ∧ (a, b).1 / 2 < nZ ∧ (a, b).2 < zS ((a, b).1 / 2) ∧ (c, d).2 < zS ((a, b).1 / 2) then zM g ((a, b).1 / 2) (a, b).2 (c, d).2 else 0
    have : a < 2*nZ ↔ a/2 < nZ := by omega
    simp [ite_and]
    --> ⊢ (if c < 2 * nZ then if d < zS (c / 2) then if a = c then if b < zS (c / 2) then zM g (c / 2) b d else 0 else 0 else 0 else 0) = if a = c then if a / 2 < nZ then if b < zS (a / 2) then if d < zS (a / 2) then zM g (a / 2) b d else 0 else 0 else 0 else 0
    grind
  have e {K : ℕ × ℕ → ℕ × ℕ → ℝ} (k : PosKernel K) : PosKernel fun i j => ∑ a ∈ range (kN i), ∑ b ∈ range (kN j), kV g (kI i a) * kV g (kI j b) * K (kB i a, kP i a) (kB j b, kP j b) := by
    refine ⟨fun i j => ?_, fun n c x => ?_⟩
    --> i j : ℕ
    --> ⊢ … = ∑ a ∈ range (kN j), ∑ b ∈ range (kN i), kV g (kI j a) * kV g (kI i b) * K (kB j a, kP j a) (kB i b, kP i b)
    · rw [sum_comm]; refine sum_congr rfl fun _ _ => sum_congr rfl fun _ _ => ?_; rw [k.symm]; /-> x✝² : x✝³ ∈ range (kN j);  x✝ : x✝¹ ∈ range (kN i)  ⊢ kV g (kI i x✝¹) * kV g (kI j x✝³) * K (kB j x✝³, kP j x✝³) (kB i x✝¹, kP i x✝¹) = kV g (kI j x✝³) * kV g (kI i x✝¹) * K (kB j x✝³, kP j x✝³) (kB i x✝¹, kP i x✝¹) -/ ring
    --> n : ℕ;  c : Fin n → ℝ;  x : Fin n → ℕ
    --> ⊢ 0 ≤ ∑ i, ∑ j, (c i * ∑ a ∈ range (kN (x i)), ∑ b ∈ range (kN (x j)), kV g (kI (x i) a) * kV g (kI (x j) b) * K (kB (x i) a, kP (x i) a) (kB (x j) b, kP (x j) b)) * c j
    refine (k.sum_nonneg (univ.sigma fun i => range (kN (x i))) (fun a => c a.1 * kV g (kI (x a.1) a.2)) fun a => (kB (x a.1) a.2, kP (x a.1) a.2)).trans_eq ?_
    --> ⊢ ∑ i ∈ univ.sigma fun i => range (kN (x i)), ∑ j ∈ univ.sigma fun i => range (kN (x i)), c i.fst * kV g (kI (x i.fst) i.snd) * K (kB (x i.fst) i.snd, kP (x i.fst) i.snd) (kB (x j.fst) j.snd, kP (x j.fst) j.snd) * (c j.fst * kV g (kI (x j.fst) j.snd)) = …
    simp only [sum_sigma, mul_sum, sum_mul]
    --> ⊢ ∑ x_1, ∑ x_2 ∈ range (kN (x x_1)), ∑ x_3, ∑ x_4 ∈ range (kN (x x_3)), c x_1 * kV g (kI (x x_1) x_2) * K (kB (x x_1) x_2, kP (x x_1) x_2) (kB (x x_3) x_4, kP (x x_3) x_4) * (c x_3 * kV g (kI (x x_3) x_4)) = ∑ x_1, ∑ x_2, ∑ x_3 ∈ range (kN (x x_1)), ∑ i ∈ range (kN (x x_2)), c x_1 * (kV g (kI (x x_1) x_3) * kV g (kI (x x_2) i) * K (kB (x x_1) x_3, kP (x x_1) x_3) (kB (x x_2) i, kP (x x_2) i)) * c x_2
    refine sum_congr rfl fun _ _ => ?_
    --> x✝¹ : Fin n;  x✝ : x✝¹ ∈ univ
    --> ⊢ ∑ x_1 ∈ range (kN (x x✝¹)), ∑ x_2, ∑ x_3 ∈ range (kN (x x_2)), c x✝¹ * kV g (kI (x x✝¹) x_1) * K (kB (x x✝¹) x_1, kP (x x✝¹) x_1) (kB (x x_2) x_3, kP (x x_2) x_3) * (c x_2 * kV g (kI (x x_2) x_3)) = ∑ x_1, ∑ x_2 ∈ range (kN (x x✝¹)), ∑ i ∈ range (kN (x x_1)), c x✝¹ * (kV g (kI (x x✝¹) x_2) * kV g (kI (x x_1) i) * K (kB (x x✝¹) x_2, kP (x x✝¹) x_2) (kB (x x_1) i, kP (x x_1) i)) * c x_1
    rw [sum_comm]; congr! 3; /-> x✝³ : x✝⁴ ∈ univ;  a✝² : x✝² ∈ univ;  a✝¹ : x✝¹ ∈ range (kN (x x✝⁴));  a✝ : x✝ ∈ range (kN (x x✝²))  ⊢ c x✝⁴ * kV g (kI (x x✝⁴) x✝¹) * K (kB (x x✝⁴) x✝¹, kP (x x✝⁴) x✝¹) (kB (x x✝²) x✝, kP (x x✝²) x✝) * (c x✝² * kV g (kI (x x✝²) x✝)) = c x✝⁴ * (kV g (kI (x x✝⁴) x✝¹) * kV g (kI (x x✝²) x✝) * K (kB (x x✝⁴) x✝¹, kP (x x✝⁴) x✝¹) (kB (x x✝²) x✝, kP (x x✝²) x✝)) * c x✝² -/ ring
  exact (e k2).congr fun i j => by simp only [kern, mul_ite, mul_zero]
lemma gramK {ι : Type} {K : ι → ι → ℝ} (k : PosKernel K) (s : Finset ι) (v : ι → Fock) : 0 ≤ ∑ i ∈ s, ∑ j ∈ s, K i j * inner ℝ (v i) (v j) := by
  have : PosKernel fun i j => inner ℝ (v i) (v j) := ⟨fun _ _ => real_inner_comm _ _, fun n c x => by
    --> n : ℕ;  c : Fin n → ℝ;  x : Fin n → ι  ⊢ 0 ≤ ∑ i, ∑ j, c i * inner ℝ (v (x i)) (v (x j)) * c j
    refine (real_inner_self_nonneg (x := ∑ i, c i • v (x i))).trans_eq ?_
    --> ⊢ inner ℝ (∑ i, c i • v (x i)) (∑ i, c i • v (x i)) = ∑ i, ∑ j, c i * inner ℝ (v (x i)) (v (x j)) * c j
    rw [sum_inner]; simp only [inner_sum, real_inner_smul_left, real_inner_smul_right]; congr! 2; /-> x✝¹ : Fin n;  a✝¹ : x✝¹ ∈ univ;  x✝ : Fin n;  a✝ : x✝ ∈ univ  ⊢ c x✝ * (c x✝¹ * inner ℝ (v (x x✝¹)) (v (x x✝))) = c x✝¹ * inner ℝ (v (x x✝¹)) (v (x x✝)) * c x✝ -/ ring⟩
  simpa using (k.mul this).sum_nonneg s 1 id
abbrev SO := SpinOrbitals (· % 2) (spinCount 6 3)
def md (p : ℕ) (s : Fin 2) := 2*p+s
lemma dmd (p q s t) : δ (md p s) (md q t) = if s = t then δ p q else 0 := by
  unfold δ md; grind
lemma md2 (p s) : md p s % 2 = s := by unfold md; omega
lemma mdinj (s) : Function.Injective (md · s) := fun a b h => by simp only [md] at h; /-> h : 2 * a + ↑s = 2 * b + ↑s  ⊢ a = b -/ omega
def gam (m : SO) (p q : ℕ) := ∑ s, m.γ (md p s) (md q s)
def DD (m : SO) (p q r u : ℕ) := ∑ s, ∑ t, m.Γ (md p s) (md q t) (md r s) (md u t)
variable (m : SO) (n : ℕ)
lemma DDs (p q r s) : DD m p q r s = DD m q p s r := by
  unfold DD; rw [sum_comm]; congr! 2; rw [m.Γ_swap_left, m.Γ_swap_right, neg_neg]
lemma DDc (p q r s) : DD m p q r s = DD m r s p q := by unfold DD; congr! 2; apply m.Γ_comm
lemma gamc (p q) : gam m p q = gam m q p := by unfold gam; congr! 1; apply m.γ_comm
lemma sw (p q r s a b c d) : m.Γ (md p a) (md q b) (md r c) (md s d) = -m.Γ (md p a) (md q b) (md s d) (md r c) := m.Γ_swap_right ..
def Pos {ι : Type} (M : ι → ι → ℝ) := ∀ K : ι → ι → ℝ, PosKernel K → ∀ s : Finset ι, 0 ≤ ∑ i ∈ s, ∑ j ∈ s, K i j * M i j
lemma pg {ι : Type} (v : ι → Fock) : Pos fun i j => inner ℝ (v i) (v j) := fun _ k s => gramK k s v
lemma Pos.add {ι} {A B : ι → ι → ℝ} (a : Pos A) (b : Pos B) : Pos fun i j => A i j + B i j := fun K k s => by
  --> ⊢ 0 ≤ ∑ i ∈ s, ∑ j ∈ s, K i j * (fun i j => A i j + B i j) i j
  simpa only [mul_add, sum_add_distrib] using add_nonneg (a K k s) (b K k s)
lemma Pos.cg {ι} {A B : ι → ι → ℝ} (a : Pos A) (e : ∀ i j, A i j = B i j) : Pos B := funext₂ e ▸ a
def Ev (s t) (i : ℕ × ℕ) := m.c (md i.2 s) (m.a (md i.1 t) m.Ψ)
lemma pG1 : Pos fun i j : ℕ × ℕ => δ i.2 j.2 * gam m i.1 j.1 + DD m i.1 j.2 i.2 j.1 :=
  (pg fun i => Ev m 0 0 i + Ev m 1 1 i).cg fun ⟨p,q⟩ ⟨r,t⟩ => by
    --> ⊢ inner ℝ (Ev m 0 0 (p, q) + Ev m 1 1 (p, q)) (Ev m 0 0 (r, t) + Ev m 1 1 (r, t)) = δ (p, q).2 (r, t).2 * gam m (p, q).1 (r, t).1 + DD m (p, q).1 (r, t).2 (p, q).2 (r, t).1
    simp [Ev, inner_add_left, inner_add_right, m.G, dmd, gam, DD, sw m p t r q]; ring
lemma pG3 : Pos fun i j : ℕ × ℕ => δ i.2 j.2 * (3*gam m i.1 j.1) - 2*DD m i.1 j.2 j.1 i.2 - DD m i.1 j.2 i.2 j.1 :=
  have a := (pg (Ev m 0 1)).add (pg (Ev m 1 0))
  ((pg fun i => Ev m 0 0 i - Ev m 1 1 i).add (a.add a)).cg fun ⟨p,q⟩ ⟨r,t⟩ => by
    --> ⊢ inner ℝ (Ev m 0 0 (p, q) - Ev m 1 1 (p, q)) (Ev m 0 0 (r, t) - Ev m 1 1 (r, t)) + (inner ℝ (Ev m 0 1 (p, q)) (Ev m 0 1 (r, t)) + inner ℝ (Ev m 1 0 (p, q)) (Ev m 1 0 (r, t)) + (inner ℝ (Ev m 0 1 (p, q)) (Ev m 0 1 (r, t)) + inner ℝ (Ev m 1 0 (p, q)) (Ev m 1 0 (r, t)))) = δ (p, q).2 (r, t).2 * (3 * gam m (p, q).1 (r, t).1) - 2 * DD m (p, q).1 (r, t).2 (r, t).1 (p, q).2 - DD m (p, q).1 (r, t).2 (p, q).2 (r, t).1
    simp [Ev, inner_sub_left, inner_sub_right, m.G, dmd, gam, DD, sw m p t r q]; ring
lemma pQ : Pos fun i j : ℕ × ℕ => δ i.1 j.1 * (δ i.2 j.2 * 4) - δ i.1 j.2 * (δ i.2 j.1 * 2) - δ i.1 j.1 * (2*gam m j.2 i.2) - δ i.2 j.2 * (2*gam m j.1 i.1) + δ i.1 j.2 * gam m j.1 i.2 + δ i.2 j.1 * gam m j.2 i.1 + DD m i.1 i.2 j.1 j.2 :=
  have a s t := pg fun i : ℕ × ℕ => m.c (md i.1 s) (m.c (md i.2 t) m.Ψ)
  (((a 0 0).add (a 0 1)).add ((a 1 0).add (a 1 1))).cg fun ⟨p,q⟩ ⟨r,t⟩ => by
    rw [DDc]; simp [m.Q, dmd, gam, DD]; ring
lemma pT {K : ℕ → ℕ → ℝ} (k : PosKernel K) (I : Finset (ℕ×ℕ×ℕ)) (J : Finset ℕ) (e : ℕ×ℕ×ℕ → ℕ) (a c : ℕ → ℕ) : 0 ≤
    ∑ i ∈ I, ∑ j ∈ I, K (e i) (e j) * (δ i.1 j.1 * DD m i.2.1 i.2.2 j.2.1 j.2.2 + δ i.2.1 j.2.1 * (δ i.2.2 j.2.2 * (2*gam m i.1 j.1)) - δ i.2.1 j.2.2 * (δ i.2.2 j.2.1 * gam m i.1 j.1)
      + δ i.2.1 j.2.1 * (2*DD m i.1 j.2.2 i.2.2 j.1) - δ i.2.2 j.2.2 * DD m i.1 j.2.1 j.1 i.2.1 - δ i.2.1 j.2.2 * DD m i.1 j.2.1 i.2.2 j.1 - δ i.2.2 j.2.1 * DD m i.1 j.2.2 i.2.1 j.1)
    + ∑ i ∈ I, ∑ j ∈ J, (K (e i) (a j) * (2*DD m i.2.1 i.2.2 j i.1) + K (e i) (c j) * (δ i.2.1 j * (4*gam m i.1 i.2.2) - δ i.2.2 j * (2*gam m i.1 i.2.1) - 2*DD m i.1 j i.2.2 i.2.1))
    + ∑ i ∈ J, ∑ j ∈ J, (K (a i) (a j) * gam m i j + K (c i) (c j) * (δ i j * 2 - gam m i j)) := by
  have H (a : ℕ → ℕ) (v : ℕ×ℕ×ℕ → Fock) (w : ℕ → Fock) : 0 ≤ ∑ i ∈ I, ∑ j ∈ I, K (e i) (e j) * inner ℝ (v i) (v j) + ∑ i ∈ I, ∑ j ∈ J, 2 * (K (e i) (a j) * inner ℝ (v i) (w j)) + ∑ i ∈ J, ∑ j ∈ J, K (a i) (a j) * inner ℝ (w i) (w j) := by
    have := gramK (k.comp (Sum.elim e a)) (I.disjSum J) (Sum.elim v w)
    --> this : 0 ≤ ∑ i ∈ I.disjSum J, ∑ j ∈ I.disjSum J, K (Sum.elim e a i) (Sum.elim e a j) * inner ℝ (Sum.elim v w i) (Sum.elim v w j)
    simp only [sum_disjSum, Sum.elim_inl, Sum.elim_inr, sum_add_distrib] at this
    --> this : 0 ≤ ∑ x ∈ I, ∑ x_1 ∈ I, K (e x) (e x_1) * inner ℝ (v x) (v x_1) + ∑ x ∈ J, ∑ x_1 ∈ I, K (a x) (e x_1) * inner ℝ (w x) (v x_1) + (∑ x ∈ I, ∑ x_1 ∈ J, K (e x) (a x_1) * inner ℝ (v x) (w x_1) + ∑ x ∈ J, ∑ x_1 ∈ J, K (a x) (a x_1) * inner ℝ (w x) (w x_1))
    have q : ∑ j ∈ J, ∑ i ∈ I, K (a j) (e i) * inner ℝ (w j) (v i) = ∑ i ∈ I, ∑ j ∈ J, K (e i) (a j) * inner ℝ (v i) (w j) := by
      rw [sum_comm]; refine sum_congr rfl fun _ _ => sum_congr rfl fun _ _ => ?_; /-> x✝³ : ℕ × ℕ × ℕ;  x✝² : x✝³ ∈ I;  x✝¹ : ℕ;  x✝ : x✝¹ ∈ J  ⊢ K (a x✝¹) (e x✝³) * inner ℝ (w x✝¹) (v x✝³) = K (e x✝³) (a x✝¹) * inner ℝ (v x✝³) (w x✝¹) -/ rw [k.symm, real_inner_comm]
    simp only [← mul_sum]; /-> ⊢ 0 ≤ … + 2 * ∑ i ∈ I, ∑ i_1 ∈ J, K (e i) (a i_1) * inner ℝ (v i) (w i_1) + … -/ linarith
  have A s := H a (fun i => ∑ t, m.c (md i.1 t) (m.a (md i.2.2 t) (m.a (md i.2.1 s) m.Ψ))) fun j => m.a (md j s) m.Ψ
  have C s := H c (fun i => ∑ t, m.c (md i.2.1 s) (m.c (md i.2.2 t) (m.a (md i.1 t) m.Ψ))) fun j => m.c (md j s) m.Ψ
  have ad {a b c d e f : ℝ} (h : 0 ≤ a+b+c) (g : 0 ≤ d+e+f) : 0 ≤ (a+d)+(b+e)+(c+f) := by linarith
  refine (ad (ad (A 0) (A 1)) (ad (C 0) (C 1))).trans_eq (congrArg₂ _ (congrArg₂ _ ?_ ?_) ?_) <;> simp only [← sum_add_distrib] <;> refine sum_congr rfl fun i _ => sum_congr rfl fun j _ => ?_
  --> i : ℕ × ℕ × ℕ;  x✝¹ : i ∈ I;  j : ℕ × ℕ × ℕ;  x✝ : j ∈ I  ⊢ (long)
  · obtain ⟨r,p,q⟩ := i; obtain ⟨u,s,t⟩ := j
    --> r p q : ℕ;  x✝¹ : (r, p, q) ∈ I;  u s t : ℕ;  x✝ : (u, s, t) ∈ I  ⊢ (long)
    simp only [Fin.sum_univ_two, inner_add_left, inner_add_right, eq_sub_of_add_eq (m.T2 _ _ _ _ _ _)]
    simp [dmd, gam, DD, sw m r t u q, sw m r s u q, sw m r t u p]; ring
  --> i : ℕ × ℕ × ℕ;  x✝¹ : i ∈ I;  j : ℕ;  x✝ : j ∈ J  ⊢ (long)
  · obtain ⟨r,p,q⟩ := i
    --> r p q : ℕ;  x✝ : (r, p, q) ∈ I  ⊢ (long)
    have l1 p q r s : inner ℝ (m.c r (m.a q (m.a p m.Ψ))) (m.a s m.Ψ) = m.Γ p q s r := m.adjoint ..
    have l2 p q r s : inner ℝ (m.c p (m.c q (m.a r m.Ψ))) (m.c s m.Ψ) = δ p s * m.γ r q - δ q s * m.γ r p - m.Γ r s q p := by
      rw [m.adjoint, m.ac, inner_sub_right, m.G, real_inner_smul_right, m.adjoint, m.Γ_swap_right r s p q]; unfold SpinOrbitals.γ; /-> ⊢ δ p s * inner ℝ ((m.a r) m.Ψ) ((m.a q) m.Ψ) - (δ q s * inner ℝ ((m.a r) m.Ψ) ((m.a p) m.Ψ) - -Γ m r s q p) = δ p s * inner ℝ ((m.a r) m.Ψ) ((m.a q) m.Ψ) - δ q s * inner ℝ ((m.a r) m.Ψ) ((m.a p) m.Ψ) - Γ m r s q p -/ ring
    simp only [Fin.sum_univ_two, inner_add_left, l1, l2]
    simp [dmd, gam, DD]; ring
  --> i : ℕ;  x✝¹ : i ∈ J;  j : ℕ;  x✝ : j ∈ J
  --> ⊢ K (a i) (a j) * inner ℝ ((m.a (md i 0)) m.Ψ) ((m.a (md j 0)) m.Ψ) + K (a i) (a j) * inner ℝ ((m.a (md i 1)) m.Ψ) ((m.a (md j 1)) m.Ψ) + (K (c i) (c j) * inner ℝ ((m.c (md i 0)) m.Ψ) ((m.c (md j 0)) m.Ψ) + K (c i) (c j) * inner ℝ ((m.c (md i 1)) m.Ψ) ((m.c (md j 1)) m.Ψ)) = K (a i) (a j) * gam m i j + …
  · simp only [m.inner_c, m.normal, real_inner_comm (m.a (md i _) _) (m.a (md j _) _)]
    --> ⊢ … + (K (c i) (c j) * (δ (md i 0) (md j 0) * 1 - inner ℝ ((m.a (md i 0)) m.Ψ) ((m.a (md j 0)) m.Ψ)) + K (c i) (c j) * (δ (md i 1) (md j 1) * 1 - inner ℝ ((m.a (md i 1)) m.Ψ) ((m.a (md j 1)) m.Ψ))) = …
    simp [dmd, gam, SpinOrbitals.γ]; /-> ⊢ … + (K (c i) (c j) * (δ i j - …) + K (c i) (c j) * (δ i j - …)) = K (a i) (a j) * (inner ℝ ((m.a (md i 0)) m.Ψ) ((m.a (md j 0)) m.Ψ) + inner ℝ ((m.a (md i 1)) m.Ψ) ((m.a (md j 1)) m.Ψ)) + K (c i) (c j) * (δ i j * 2 - (inner ℝ ((m.a (md i 0)) m.Ψ) ((m.a (md j 0)) m.Ψ) + inner ℝ ((m.a (md i 1)) m.Ψ) ((m.a (md j 1)) m.Ψ))) -/ ring
lemma cnt (s : Fin 2) : spinCount 6 3 s = 3 := by fin_cases s <;> rfl
lemma pO {K : ℕ → ℕ → ℝ} (k : PosKernel K) (v : ℕ → Fin 2 → Fock) : 0 ≤ ∑ i ∈ range n, ∑ j ∈ range n, K i j * ∑ t, ∑ s : Fin 2,
    (inner ℝ (v i t) (m.total s (v j t)) - ∑ r ∈ range n, inner ℝ (m.a (md r s) (v i t)) (m.a (md r s) (v j t))) := by
  simp only [mul_sum, sum_comm (s := range n) (t := univ)]
  --> ⊢ 0 ≤ ∑ x, ∑ y, ∑ x_1 ∈ range n, ∑ x_2 ∈ range n, K x_1 x_2 * (inner ℝ (v x_1 x) ((m.total ↑y) (v x_2 x)) - ∑ r ∈ range n, inner ℝ ((m.a (md r y)) (v x_1 x)) ((m.a (md r y)) (v x_2 x)))
  refine sum_nonneg fun t _ => sum_nonneg fun s _ => ?_
  --> t : Fin 2;  x✝¹ : t ∈ univ;  s : Fin 2;  x✝ : s ∈ univ
  --> ⊢ 0 ≤ ∑ x ∈ range n, ∑ x_1 ∈ range n, K x x_1 * (inner ℝ (v x t) ((m.total ↑s) (v x_1 t)) - ∑ r ∈ range n, inner ℝ ((m.a (md r s)) (v x t)) ((m.a (md r s)) (v x_1 t)))
  have := psd_trace (B := K) (m.psd_outside s (I := (range n).image (md · s)) (by simp [md2]) n (v · t)) (fun x => k.sum_nonneg _ x id) fun _ _ _ _ => k.symm _ _
  --> this : 0 ≤ ∑ i ∈ range n, ∑ j ∈ range n, (inner ℝ (v i t) ((m.total ↑s) (v j t)) - ∑ r ∈ image (fun x => md x s) (range n), inner ℝ ((m.a r) (v i t)) ((m.a r) (v j t))) * K i j
  simpa only [sum_image (mdinj s).injOn, mul_comm] using this
lemma pC {K : ℕ → ℕ → ℝ} (k : PosKernel K) : 0 ≤ ∑ i ∈ range n, ∑ j ∈ range n, K i j * (5*gam m i j - ∑ r ∈ range n, DD m i r j r) := by
  refine (pO m n k fun i t => m.a (md i t) m.Ψ).trans_eq ?_
  --> ⊢ ∑ i ∈ range n, ∑ j ∈ range n, K i j * ∑ t, ∑ s, (inner ℝ ((m.a (md i t)) m.Ψ) ((m.total ↑s) ((m.a (md j t)) m.Ψ)) - ∑ r ∈ range n, inner ℝ ((m.a (md r s)) ((m.a (md i t)) m.Ψ)) ((m.a (md r s)) ((m.a (md j t)) m.Ψ))) = …
  congr! 3
  --> a✝¹ : x✝¹ ∈ range n;  a✝ : x✝ ∈ range n
  --> ⊢ ∑ t, ∑ s, (inner ℝ ((m.a (md x✝¹ t)) m.Ψ) ((m.total ↑s) ((m.a (md x✝ t)) m.Ψ)) - ∑ r ∈ range n, inner ℝ ((m.a (md r s)) ((m.a (md x✝¹ t)) m.Ψ)) ((m.a (md r s)) ((m.a (md x✝ t)) m.Ψ))) = 5 * gam m x✝¹ x✝ - ∑ r ∈ range n, DD m x✝¹ r x✝ r
  simp only [m.total_a, m.total_Ψ, cnt, md2, map_smul, inner_sub_right, real_inner_smul_right]
  --> ⊢ ∑ x, ∑ x_1, (↑3 * inner ℝ ((m.a (md x✝¹ x)) m.Ψ) ((m.a (md x✝ x)) m.Ψ) - δ ↑x ↑x_1 * inner ℝ ((m.a (md x✝¹ x)) m.Ψ) ((m.a (md x✝ x)) m.Ψ) - ∑ r ∈ range n, inner ℝ ((m.a (md r x_1)) ((m.a (md x✝¹ x)) m.Ψ)) ((m.a (md r x_1)) ((m.a (md x✝ x)) m.Ψ))) = …
  simp [δ, gam, DD, SpinOrbitals.γ, SpinOrbitals.Γ, sum_add_distrib]; /-> ⊢ 2 * (3 * inner ℝ ((m.a (md x✝¹ 0)) m.Ψ) ((m.a (md x✝ 0)) m.Ψ)) + 2 * (3 * inner ℝ ((m.a (md x✝¹ 1)) m.Ψ) ((m.a (md x✝ 1)) m.Ψ)) - (inner ℝ ((m.a (md x✝¹ 0)) m.Ψ) ((m.a (md x✝ 0)) m.Ψ) + inner ℝ ((m.a (md x✝¹ 1)) m.Ψ) ((m.a (md x✝ 1)) m.Ψ)) = 5 * (inner ℝ ((m.a (md x✝¹ 0)) m.Ψ) ((m.a (md x✝ 0)) m.Ψ) + inner ℝ ((m.a (md x✝¹ 1)) m.Ψ) ((m.a (md x✝ 1)) m.Ψ)) -/ ring
lemma acac (r p q) : inner ℝ (m.a r (m.c p m.Ψ)) (m.a r (m.c q m.Ψ)) = δ r p * (δ r q - m.γ q r) - δ r q * m.γ p r + δ p q * m.γ r r - m.Γ p r q r := by
  have : m.Γ r q r p = m.Γ p r q r := by rw [m.Γ_comm, m.Γ_swap_left, m.Γ_swap_right, neg_neg]
  simp only [m.ac, inner_sub_left, inner_sub_right, real_inner_smul_left, real_inner_smul_right, m.G, m.normal, this]
  --> ⊢ δ r q * (δ r p * 1) - δ r q * inner ℝ ((m.c p) ((m.a r) m.Ψ)) m.Ψ - (δ r p * inner ℝ m.Ψ ((m.c q) ((m.a r) m.Ψ)) - (δ p q * γ m r r - Γ m p r q r)) = …
  rw [real_inner_comm _ m.Ψ, m.adjoint, m.adjoint, m.γ_comm q, m.γ_comm p]; unfold SpinOrbitals.γ; /-> ⊢ δ r q * (δ r p * 1) - δ r q * inner ℝ ((m.a r) m.Ψ) ((m.a p) m.Ψ) - (δ r p * inner ℝ ((m.a r) m.Ψ) ((m.a q) m.Ψ) - (δ p q * inner ℝ ((m.a r) m.Ψ) ((m.a r) m.Ψ) - Γ m p r q r)) = δ r p * (δ r q - inner ℝ ((m.a r) m.Ψ) ((m.a q) m.Ψ)) - δ r q * inner ℝ ((m.a r) m.Ψ) ((m.a p) m.Ψ) + δ p q * inner ℝ ((m.a r) m.Ψ) ((m.a r) m.Ψ) - Γ m p r q r -/ ring
lemma pH {K : ℕ → ℕ → ℝ} (k : PosKernel K) : 0 ≤ ∑ i ∈ range n, ∑ j ∈ range n, K i j * (δ i j * (12 - ∑ r ∈ range n, 2*gam m r r) - 5*gam m i j + ∑ r ∈ range n, DD m i r j r) := by
  refine (pO m n k fun i t => m.c (md i t) m.Ψ).trans_eq ?_
  --> ⊢ ∑ i ∈ range n, ∑ j ∈ range n, K i j * ∑ t, ∑ s, (inner ℝ ((m.c (md i t)) m.Ψ) ((m.total ↑s) ((m.c (md j t)) m.Ψ)) - ∑ r ∈ range n, inner ℝ ((m.a (md r s)) ((m.c (md i t)) m.Ψ)) ((m.a (md r s)) ((m.c (md j t)) m.Ψ))) = …
  congr! 3 with i hi j hj
  --> i : ℕ;  hi : i ∈ range n;  j : ℕ;  hj : j ∈ range n  ⊢ … = … + ∑ r ∈ range n, DD m i r j r
  rw [mem_range] at hi hj
  --> hi : i < n;  hj : j < n
  simp only [acac]
  --> ⊢ ∑ x, ∑ x_1, (inner ℝ ((m.c (md i x)) m.Ψ) ((m.total ↑x_1) ((m.c (md j x)) m.Ψ)) - ∑ x_2 ∈ range n, (δ (md x_2 x_1) (md i x) * (δ (md x_2 x_1) (md j x) - γ m (md j x) (md x_2 x_1)) - δ (md x_2 x_1) (md j x) * γ m (md i x) (md x_2 x_1) + δ (md i x) (md j x) * γ m (md x_2 x_1) (md x_2 x_1) - Γ m (md i x) (md x_2 x_1) (md j x) (md x_2 x_1))) = …
  simp only [m.total_c, m.total_Ψ, cnt, md2, map_smul, inner_add_right, real_inner_smul_right, m.inner_c, m.normal, dmd, ← SpinOrbitals.γ.eq_1]
  --> ⊢ ∑ x, ∑ x_1, (↑3 * ((if True then δ i j else 0) * 1 - γ m (md j x) (md i x)) + δ ↑x ↑x_1 * ((if True then δ i j else 0) * 1 - γ m (md j x) (md i x)) - ∑ x_2 ∈ range n, ((if x_1 = x then δ x_2 i else 0) * ((if x_1 = x then δ x_2 j else 0) - γ m (md j x) (md x_2 x_1)) - (if x_1 = x then δ x_2 j else 0) * γ m (md i x) (md x_2 x_1) + (if True then δ i j else 0) * γ m (md x_2 x_1) (md x_2 x_1) - …)) = …
  simp [δ, gam, DD, sum_add_distrib, hi, hj, ← mul_sum, m.γ_comm (md j _) (md i _)]; split_ifs <;> ring
lemma pN0 (I : Finset ℕ) : ∀ (k : ℤ) (u : Fock), 0 ≤ ∑ p ∈ I, ∑ q ∈ I, inner ℝ (m.a q (m.a p u)) (m.a q (m.a p u)) - 2*k*∑ p ∈ I, inner ℝ (m.a p u) (m.a p u) + k*(k+1)*inner ℝ u u := by
  induction I using Finset.induction with
  | empty =>
    --> ⊢ ∀ (k : ℤ) (u : Fock), 0 ≤ ∑ p ∈ ∅, ∑ q ∈ ∅, … - 2 * ↑k * ∑ p ∈ ∅, inner ℝ ((m.a p) u) ((m.a p) u) + ↑k * (↑k + 1) * inner ℝ u u
    intro k u
    --> k : ℤ;  u : Fock
    have : (0:ℤ) ≤ k*(k+1) := by rcases le_or_gt 0 k with h | h <;> nlinarith
    have : (0:ℝ) ≤ k*(k+1) := by exact_mod_cast this
    simp; /-> ⊢ 0 ≤ ↑k * (↑k + 1) * ‖u‖ ^ 2 -/ positivity
  | insert r I hr ih =>
    --> r : ℕ;  hr : r ∉ I
    --> ih : ∀ (k : ℤ) (u : Fock), 0 ≤ ∑ p ∈ I, ∑ q ∈ I, inner ℝ ((m.a q) ((m.a p) u)) ((m.a q) ((m.a p) u)) - 2 * ↑k * ∑ p ∈ I, inner ℝ ((m.a p) u) ((m.a p) u) + ↑k * (↑k + 1) * inner ℝ u u
    --> ⊢ ∀ (k : ℤ) (u : Fock), 0 ≤ ∑ p ∈ insert r I, ∑ q ∈ insert r I, … - 2 * ↑k * ∑ p ∈ insert r I, inner ℝ ((m.a p) u) ((m.a p) u) + ↑k * (↑k + 1) * inner ℝ u u
    intro k u
    --> k : ℤ;  u : Fock
    have a := ih (k-1) (m.a r u); have b := ih k (m.c r u)
    --> a : 0 ≤ ∑ p ∈ I, ∑ q ∈ I, inner ℝ ((m.a q) ((m.a p) ((m.a r) u))) ((m.a q) ((m.a p) ((m.a r) u))) - 2 * ↑(k - 1) * ∑ p ∈ I, inner ℝ ((m.a p) ((m.a r) u)) ((m.a p) ((m.a r) u)) + ↑(k - 1) * (↑(k - 1) + 1) * inner ℝ ((m.a r) u) ((m.a r) u)
    --> b : 0 ≤ ∑ p ∈ I, ∑ q ∈ I, inner ℝ ((m.a q) ((m.a p) ((m.c r) u))) ((m.a q) ((m.a p) ((m.c r) u))) - 2 * ↑k * ∑ p ∈ I, inner ℝ ((m.a p) ((m.c r) u)) ((m.a p) ((m.c r) u)) + ↑k * (↑k + 1) * inner ℝ ((m.c r) u) ((m.c r) u)
    have e p (hp : p ∈ I) v : m.a p (m.c r v) = -m.c r (m.a p v) := by rw [m.ac, δ, if_neg (by grind)]; /-> ⊢ 0 • v - (m.c r) ((m.a p) v) = -(m.c r) ((m.a p) v) -/ simp
    have f p (hp : p ∈ I) v : m.a r (m.a p v) = -m.a p (m.a r v) := m.aa ..
    have z : inner ℝ (m.a r (m.a r u)) (m.a r (m.a r u)) = 0 := by
      have := congrArg (inner ℝ (m.a r (m.a r u))) (m.aa r r u); rw [inner_neg_right] at this; /-> this : inner ℝ ((m.a r) ((m.a r) u)) ((m.a r) ((m.a r) u)) = -inner ℝ ((m.a r) ((m.a r) u)) ((m.a r) ((m.a r) u)) -/ linarith
    simp +contextual only [e, f, map_neg, inner_neg_neg, m.inner_c, δ, if_true, one_mul, sum_sub_distrib] at b
    --> b : 0 ≤ ∑ x ∈ I, ∑ x_1 ∈ I, inner ℝ ((m.a x_1) ((m.a x) u)) ((m.a x_1) ((m.a x) u)) - ∑ x ∈ I, ∑ x_1 ∈ I, inner ℝ ((m.a x_1) ((m.a x) ((m.a r) u))) ((m.a x_1) ((m.a x) ((m.a r) u))) - 2 * ↑k * (∑ x ∈ I, inner ℝ ((m.a x) u) ((m.a x) u) - ∑ x ∈ I, inner ℝ ((m.a x) ((m.a r) u)) ((m.a x) ((m.a r) u))) + ↑k * (↑k + 1) * (inner ℝ u u - inner ℝ ((m.a r) u) ((m.a r) u))
    simp +contextual only [sum_insert hr, sum_add_distrib, z, f, inner_neg_neg]
    --> ⊢ 0 ≤ 0 + ∑ q ∈ I, inner ℝ ((m.a q) ((m.a r) u)) ((m.a q) ((m.a r) u)) + (∑ q ∈ I, inner ℝ ((m.a q) ((m.a r) u)) ((m.a q) ((m.a r) u)) + ∑ x ∈ I, ∑ q ∈ I, inner ℝ ((m.a q) ((m.a x) u)) ((m.a q) ((m.a x) u))) - 2 * ↑k * (inner ℝ ((m.a r) u) ((m.a r) u) + ∑ p ∈ I, inner ℝ ((m.a p) u) ((m.a p) u)) + ↑k * (↑k + 1) * inner ℝ u u
    push_cast at a; /-> a : 0 ≤ … - 2 * (↑k - 1) * … + (↑k - 1) * (↑k - 1 + 1) * inner ℝ ((m.a r) u) ((m.a r) u) -/ linarith
lemma summd (f : ℕ → ℝ) : ∑ p ∈ range (2*n), f p = ∑ p ∈ range n, ∑ s, f (md p s) := …  -- left out, as it's much like another proof
lemma pN : 0 ≤ 30 - ∑ p ∈ range n, 10*gam m p p + ∑ p ∈ range n, ∑ q ∈ range n, DD m p q p q := by
  have := pN0 m (range (2*n)) 5 m.Ψ
  --> this : 0 ≤ ∑ p ∈ range (2 * n), ∑ q ∈ range (2 * n), inner ℝ ((m.a q) ((m.a p) m.Ψ)) ((m.a q) ((m.a p) m.Ψ)) - 2 * ↑5 * ∑ p ∈ range (2 * n), inner ℝ ((m.a p) m.Ψ) ((m.a p) m.Ψ) + ↑5 * (↑5 + 1) * inner ℝ m.Ψ m.Ψ
  simp only [summd, m.normal, gam, DD, SpinOrbitals.γ, SpinOrbitals.Γ, Fin.sum_univ_two, sum_add_distrib, ← mul_sum] at this ⊢
  push_cast at this; linarith
lemma pTr : 0 ≤ 6 - ∑ p ∈ range n, gam m p p := by
  have H (s : Fin 2) := m.trace_le s (I := (range n).image (md · s)) (by simp [md2])
  --> H : ∀ (s : Fin 2), ∑ r ∈ image (fun x => md x s) (range n), γ m r r ≤ ↑(spinCount 6 3 ↑s)
  simp only [sum_image (mdinj _).injOn, cnt] at H
  --> H : ∀ (s : Fin 2), ∑ x ∈ range n, γ m (md x s) (md x s) ≤ ↑3
  simp only [gam, Fin.sum_univ_two, sum_add_distrib]; push_cast at H; /-> H : ∀ (s : Fin 2), ∑ x ∈ range n, γ m (md x s) (md x s) ≤ 3  ⊢ 0 ≤ 6 - (∑ x ∈ range n, γ m (md x 0) (md x 0) + ∑ x ∈ range n, γ m (md x 1) (md x 1)) -/ linarith [H 0, H 1]
def L2 (n : ℕ) (F D : ℕ → ℕ → ℕ → ℕ → ℝ) := ∑ p ∈ range n, ∑ q ∈ range n, ∑ r ∈ range n, ∑ s ∈ range n, F p q r s * D p q r s
def L1 (n : ℕ) (F D : ℕ → ℕ → ℝ) := ∑ p ∈ range n, ∑ q ∈ range n, F p q * D p q
end L
end
end

-- Module One
def One.Facts : Prop :=
  (((0 : ℝ) < (Numerics.«dlt»)) ∧ ((∀ «l» : ℕ, «l» < ((2 : ℕ) * Numerics.«nP») → (∀ «e» : ℕ, «e» < (Numerics.«cN» «l») → ((Numerics.«cI» «l» «e») < (Numerics.«nB»)))) ∧ (∀ «b» : ℕ, «b» < (Numerics.«nB») → (∀ «e» : ℕ, «e» < (Numerics.«bN» «b») → ((((Numerics.«bL» «b» «e» (0 : … (the rest restates the numerics in Lean)
section
noncomputable section
namespace L
open QM Numerics Finset
lemma cl {a b c : ℝ} (h : b = c) : a*b = a*c := by rw [h]
lemma cr {a b c : ℝ} (h : b = c) : b*a = c*a := by rw [h]
lemma ca {a b c : ℝ} (h : b = c) : a+b = a+c := by rw [h]
lemma cb {a b c : ℝ} (h : b = c) : b+a = c+a := by rw [h]
lemma bsum {V : Type} [AddCommGroup V] [Module ℝ V] (B : V →ₗ[ℝ] V →ₗ[ℝ] ℝ) (n) (y : ℕ → ℝ) (a b : ℕ → V) :
    B (∑ v ∈ range n, y v • a v) (∑ v ∈ range n, y v • b v) = quad n (fun v w => B (a v) (b w)) y := by
  rw [LinearMap.map_sum₂]; simp only [map_sum, map_smul, LinearMap.smul_apply, smul_eq_mul, quad]; congr! 2; ring
lemma resid (A : TS →ₗ[ℝ] TS →ₗ[ℝ] ℝ) (sA : ∀ f g, A f g = A g f) {d : ℝ} (hd : 0 < d) (pA : ∀ f, d * ip f f ≤ A f f) (b p r : ℕ → TS) (e : ∀ v f, A (b v) f = ip (p v) f + ip (r v) f) (n y u) :
    2 * ∑ v ∈ range n, y v * ip (p v) u - quad n (fun v w => ip (p v) (b w) - ip (r v) (b w) + ip (r v) (r w) / d) y ≤ A u u := by
  have e' f : A (∑ v ∈ range n, y v • b v) f = ip (∑ v ∈ range n, y v • p v) f + ip (∑ v ∈ range n, y v • r v) f := by simp [e, mul_add, sum_add_distrib]
  rw [show ∑ v ∈ range n, y v * ip (p v) u = ip (∑ v ∈ range n, y v • p v) u by simp]
  --> ⊢ 2 * (ip (∑ v ∈ range n, y v • p v)) u - … ≤ (A u) u
  simp only [div_eq_inv_mul, quad_add, quad_sub, quad_mul, ← bsum]
  --> ⊢ … - ((ip (∑ v ∈ range n, y v • p v)) (∑ v ∈ range n, y v • b v) - (ip (∑ v ∈ range n, y v • r v)) (∑ v ∈ range n, y v • b v) + d⁻¹ * (ip (∑ v ∈ range n, y v • r v)) (∑ v ∈ range n, y v • r v)) ≤ (A u) u
  generalize ∑ v ∈ range n, y v • b v = B at *; generalize ∑ v ∈ range n, y v • p v = P at *; generalize ∑ v ∈ range n, y v • r v = R at *
  --> B P R : ↥TS;  e' : ∀ (f : ↥TS), (A B) f = (ip P) f + (ip R) f
  --> ⊢ 2 * (ip P) u - ((ip P) B - (ip R) B + d⁻¹ * (ip R) R) ≤ (A u) u
  have h1 := pA (u-B); have h2 := mul_nonneg hd.le (ip0 (u-B+d⁻¹ • R))
  --> h1 : d * (ip (u - B)) (u - B) ≤ (A (u - B)) (u - B)
  --> h2 : 0 ≤ d * (ip (u - B + d⁻¹ • R)) (u - B + d⁻¹ • R)
  simp only [map_add, map_sub, map_smul, LinearMap.add_apply, LinearMap.sub_apply, LinearMap.smul_apply, smul_eq_mul, sA u B, e', ipc u R, ipc B R, mul_add, mul_sub, mul_inv_cancel_left₀ hd.ne'] at h1 h2
  --> h1 : d * (ip u) u - d * (ip B) u - (d * (ip u) B - d * (ip B) B) ≤ (A u) u - ((ip P) u + (ip R) u) - ((ip P) u + (ip R) u - ((ip P) B + (ip R) B))
  --> h2 : 0 ≤ d * (ip u) u - d * (ip B) u + (ip R) u - (d * (ip u) B - d * (ip B) B + (ip R) B) + ((ip R) u - (ip R) B + d⁻¹ * (ip R) R)
  linarith
variable (h : Rad.Facts) (g : ℕ)
def Kop (o b : ℕ) : TS := ∑ p ∈ range 4, wt o p • Op h g p b
def Vc (o l : ℕ) : TS := ∑ e ∈ range (cN l), cV g (cO l + e) • Kop h g o (cI l e)
include h in lemma wU (x) : Weight fun y => UU x (cen g x) y / alp x := by have := tUU h x (cen g x); /-> this : Tempered (UU x (cen g x)) -/ fun_prop
def Kf (x : ℕ) := mkB ((isL2Form_form₁ (wU h g x)).1.mul (alp x))
lemma Kfe (x f k) : Kf h g x f k = alp x * form₁ (fun y => UU x (cen g x) y / alp x) f.1 k.1 := rfl
lemma Kfs (x f k) : Kf h g x f k = Kf h g x k f := by rw [Kfe, Kfe, form₁_comm]
lemma Kop2 (b) : (Kop h g 2 b).1 = chi g b := by
  ext y; /-> y : Space  ⊢ ↑(Kop h g 2 b) y = chi g b y -/ simp [Kop, sum_range_succ, wt, Op_eq h, Pw2 h]
lemma KfV {x} (hx : x < 2) (l f) : Kf h g x (Vc h g 2 l) f = ip (Vc h g x l) f := by
  suffices ∀ b, Kf h g x (Kop h g 2 b) f = ip (Kop h g x b) f by simp [Vc, this]
  intro b
  --> b : ℕ
  have e : Kop h g x b = Op h g x b + (-alp x/2) • Op h g 3 b := by interval_cases x <;> simp [Kop, sum_range_succ, wt]
  have tu := tUU h x (cen g x)
  --> tu : Tempered (UU x (cen g x))
  have tf := TS.t f
  --> tf : Trial ↑f
  have tl l : Trial (lap (gt g (bS b) l)) := trial_lap_gto (sX0 _)
  have a0 := alp0 x
  --> a0 : 0 < alp x
  have G l := green₁ (h := fun y => -lap (gt g (bS b) l) y / 2 + UU x (cen g x) y / alp x * gt g (bS b) l y) [] (wU h g x) (tgt g (bS b) l) tf (by have := tl l; fun_prop) (fun _ _ => by unfold gt; fun_prop) fun _ _ => rfl
  --> G : ∀ (l : ℕ → ℕ), form₁ (fun y => UU x (cen g x) y / alp x) (gt g (bS b) l) ↑f = ∫ (x_1 : Space), (-lap (gt g (bS b) l) x_1 / 2 + UU x (cen g x) x_1 / alp x * gt g (bS b) l x_1) * ↑f x_1
  have c : chi g b = ∑ e ∈ range (bN b), bC b e • gt g (bS b) (bL b e) := by ext; /-> x✝ : Space  ⊢ chi g b x✝ = (∑ e ∈ range (bN b), bC b e • gt g (bS b) (bL b e)) x✝ -/ simp [chi]
  rw [Kfe, Kop2, c, (isL2Form_form₁ (wU h g x)).1.sum_left (fun _ _ => tgt _ _ _) tf, ip_eq, e]
  --> ⊢ alp x * ∑ a ∈ range (bN b), bC b a * form₁ (fun y => UU x (cen g x) y / alp x) (gt g (bS b) (bL b a)) ↑f = ∫ (x_1 : Space), ↑(Op h g x b + (-alp x / 2) • Op h g 3 b) x_1 * ↑f x_1
  simp only [G, mul_sum, ← integral_const_mul]
  --> ⊢ ∑ x_1 ∈ range (bN b), ∫ (a : Space), alp x * (bC b x_1 * ((-lap (gt g (bS b) (bL b x_1)) a / 2 + UU x (cen g x) a / alp x * gt g (bS b) (bL b x_1) a) * ↑f a)) = …
  rw [← integral_finsetSum _ fun e _ => by have := tl (bL b e); /-> e : ℕ;  x✝ : e ∈ range (bN b);  this : Trial (lap (gt g (bS b) (bL b e)))  ⊢ Integrable (fun a => alp x * (bC b e * ((-lap (gt g (bS b) (bL b e)) a / 2 + UU x (cen g x) a / alp x * gt g (bS b) (bL b e) a) * ↑f a))) volume -/ fun_prop]
  --> ⊢ ∫ (a : Space), ∑ i ∈ range (bN b), alp x * (bC b i * ((-lap (gt g (bS b) (bL b i)) a / 2 + UU x (cen g x) a / alp x * gt g (bS b) (bL b i) a) * ↑f a)) = …
  congr 1 with y
  --> y : Space
  --> ⊢ ∑ i ∈ range (bN b), alp x * (bC b i * ((-lap (gt g (bS b) (bL b i)) y / 2 + UU x (cen g x) y / alp x * gt g (bS b) (bL b i) y) * ↑f y)) = … y * ↑f y
  simp only [Submodule.coe_add, Submodule.coe_smul, Pi.add_apply, Pi.smul_apply, smul_eq_mul, Op3, Op_eq h g b y (show x < 3 by omega), PwU g y hx, chi, mul_sum, ← sum_add_distrib, sum_mul]
  --> ⊢ … = ∑ i ∈ range (bN b), (UU x (cen g x) y * (bC b i * gt g (bS b) (bL b i) y) + -alp x / 2 * (bC b i * lap (gt g (bS b) (bL b i)) y)) * ↑f y
  congr! 1; field_simp; /-> a✝ : x✝ ∈ range (bN b)  ⊢ bC b x✝ * (-(alp x * lap (gt g (bS b) (bL b x✝)) y) + 2 * UU x (cen g x) y * gt g (bS b) (bL b x✝) y) * ↑f y = bC b x✝ * ↑f y * (2 * UU x (cen g x) y * gt g (bS b) (bL b x✝) y + -(alp x * lap (gt g (bS b) (bL b x✝)) y)) -/ ring
def ph (v : ℕ) := Vc h g (opv v) (nP+v)
def rs (v : ℕ) := Vc h g 0 v + Vc h g 1 v + dlt • Vc h g 2 v + ∑ f ∈ range 110, ip (ph h g f) (Vc h g 2 v) • ph h g f - ph h g v
lemma gd {c : Prop} [Decidable c] {x v : ℝ} (a : x = v) (b : ¬c → v = 0) : (if c then x else 0) = v := by split_ifs with p; /-> p : c  ⊢ x = v -/ exacts [a, (b p).symm]
lemma zl {s : Finset ℕ} {x : ℕ → ℝ} {a : ℕ → TS} {b} (z : ∀ i ∈ s, ip (a i) b = 0) : ip (∑ i ∈ s, x i • a i) b = 0 := by simp +contextual [z]
lemma zr {s : Finset ℕ} {x : ℕ → ℝ} {a : ℕ → TS} {b} (z : ∀ i ∈ s, ip b (a i) = 0) : ip b (∑ i ∈ s, x i • a i) = 0 := by simp +contextual [z]
lemma Op0 (H : One.Facts) {b c} (hb : b < nB) (hc : c < nB) (n : ¬bp b = bp c) (p o) : ip (Op h g p b) (Op h g o c) = 0 := by
  have k {b e} (hb : b < nB) (he : e ∈ range (bN b)) p q : oC p b e q = 0 ∨ oL p b e q 0 % 2 + 2*(oL p b e q 1 % 2) = bp b := by
    have := H.2.2.2.2.1.2 b hb e (mem_range.1 he)
    --> this : bL b e 0 % 2 + 2 * (bL b e 1 % 2) = bp b
    by_cases z : p = 3 ∧ q < 3 ∧ bL b e q = 1
    --> z : p = 3 ∧ q < 3 ∧ bL b e q = 1
    · left; /-> ⊢ oC p b e q = 0 -/ simp [oC, lC, z]
    --> z : ¬(p = 3 ∧ q < 3 ∧ bL b e q = 1)
    right; simp only [oL]; /-> ⊢ (if p = 3 then if q = 0 then bL b e 0 - 2 else if q = 0 + 3 then bL b e 0 + 2 else bL b e 0 else bL b e 0) % 2 + 2 * ((if p = 3 then if q = 1 then bL b e 1 - 2 else if q = 1 + 3 then bL b e 1 + 2 else bL b e 1 else bL b e 1) % 2) = bp b -/ split_ifs <;> subst_vars <;> omega
  simp only [Op, LinearMap.map_sum₂]; simp only [map_sum]
  --> ⊢ ∑ x ∈ range (bN b), ∑ x_1 ∈ range (oN p), ∑ x_2 ∈ range (bN c), ∑ x_3 ∈ range (oN o), (ip (oC p b x x_1 • Atm h g (min p 2) (bS b) (oL p b x x_1))) (oC o c x_2 x_3 • Atm h g (min o 2) (bS c) (oL o c x_2 x_3)) = 0
  refine sum_eq_zero fun e he => sum_eq_zero fun q _ => sum_eq_zero fun f hf => sum_eq_zero fun u _ => ?_
  --> e : ℕ;  he : e ∈ range (bN b);  q : ℕ;  x✝¹ : q ∈ range (oN p);  f : ℕ;  hf : f ∈ range (bN c);  u : ℕ
  --> x✝ : u ∈ range (oN o)
  --> ⊢ (ip (oC p b e q • Atm h g (min p 2) (bS b) (oL p b e q))) (oC o c f u • Atm h g (min o 2) (bS c) (oL o c f u)) = 0
  rcases k hb he p q with x | x; /-> x : oC p b e q = 0 -/ · simp [x]
  --> x : oL p b e q 0 % 2 + 2 * (oL p b e q 1 % 2) = bp b
  rcases k hc hf o u with y | y; /-> y : oC o c f u = 0 -/ · simp [y]
  --> y : oL o c f u 0 % 2 + 2 * (oL o c f u 1 % 2) = bp c
  suffices ip (Atm h g (min p 2) (bS b) (oL p b e q)) (Atm h g (min o 2) (bS c) (oL o c f u)) = 0 by simp [this]
  refine Eq.trans ?_ ((m5 h g (bS b) (bS c) (min p 2) (min o 2) (oL p b e q) (oL o c f u)).trans (if_pos (by omega)))
  --> ⊢ … = ∫ (y : Space), Pw g (min p 2) y * Pw g (min o 2) y * (gt g (bS b) (oL p b e q) y * gt g (bS c) (oL o c f u) y)
  rw [ip_eq]; congr 1 with y; simp only [Atm]; /-> y : Space  ⊢ Pw g (min p 2) y * gt g (bS b) (oL p b e q) y * (Pw g (min o 2) y * gt g (bS c) (oL o c f u) y) = … -/ ring
lemma oz {p b e q} {x : ℝ} : (if oZ0 p b e q = 1 then 0 else oC p b e q * x) = oC p b e q * x := by
  by_cases z : p = 3 ∧ q < 3 ∧ bL b e q < 2
  --> z : p = 3 ∧ q < 3 ∧ bL b e q < 2
  · rcases show bL b e q = 0 ∨ bL b e q = 1 by omega with k | k <;> simp [oC, lC, z, k]
  --> z : ¬(p = 3 ∧ q < 3 ∧ bL b e q < 2)
  · rw [oZ0, if_neg z]; /-> ⊢ (if 0 = 1 then 0 else oC p b e q * x) = oC p b e q * x -/ simp
lemma one_ok (H : One.Facts) (o : Numerics.one g = 1) :
    (∀ x < 2, psd 55 fun i j => -ip (Vc h g x (nP+(55*x+i))) (Vc h g 2 (nP+(55*x+j))) - if i = j then 1 else 0) ∧
    psd nP fun v w => gV g (gI v w) - (ip (ph h g v) (Vc h g 2 w) - ip (rs h g v) (Vc h g 2 w) + ip (rs h g v) (rs h g w) / dlt) := by
  unfold Numerics.one at o
  extract_lets P R0 J R2 R1 M1 At G0 G1 G3 Y Yt Et E T D N at o
  --> P : ℕ → ℕ → ℕ → ℕ → ℝ;  R0 J R2 R1 M1 : ℕ → ℕ → ℕ → ℕ → ℕ → ℕ → ℝ
  --> At : ℕ → ℕ → ℕ → ℕ → ℕ → ℕ → ℕ → ℕ → ℝ;  G0 G1 G3 Y Yt Et E : ℕ → ℕ → ℕ → ℕ → ℝ;  T : ℕ → ℕ → ℕ → ℝ
  --> D : ℕ → ℕ → ℝ;  N : ℕ → ℕ → ℕ → ℝ
  --> o : (if (∀ x < 2, ∀ i < 55, ∑ j ∈ range 55, (|N x i j| + |N x j i|) / 2 ≤ 2 * N x i i) ∧ 0 < 1 + ∑ v ∈ range nP, ∑ w ∈ range nP, |D v w + D w v| ∧ ∀ v < nP, ∑ w ∈ range nP, |D v w + D w v| ≤ 4 * D v v then 1 else 0) = 1
  have pl {w a} (ha : a ∈ range (puN w)) : (33*w+a)/33 = w := by simp only [puN, mem_range] at ha; /-> ha : a < if w = 2 then 1 else 33 -/ split_ifs at ha <;> omega
  have e2 {s r w z n k} (c : 2*n+k < grd s r w z) : (if z < 2 then R2 s r w z n k else R0 s r w z n k) = R0 s r w z n k := by
    split_ifs with hz; swap; /-> hz : ¬z < 2  ⊢ R0 s r w z n k = R0 s r w z n k -/ rfl
    --> hz : z < 2  ⊢ R2 s r w z n k = R0 s r w z n k
    have hw : w < 2 := by by_contra n; rw [grd, if_neg (by omega)] at c; /-> c : 2 * n✝ + k < 0;  n : ¬w < 2  ⊢ False -/ omega
    have eJ a j (hj : j ∈ range (k+1)) : J s r w z a (n+j) = ∑ b ∈ range 33, P s r (33*w+a) (33*z+b) / (pE s (33*w+a) + pE r (33*z+b))^(n+j) := by
      rw [mem_range] at hj
      --> hj : j < k + 1
      refine (if_pos (by omega)).trans ?_
      --> ⊢ (if n + j = 0 then ∑ b ∈ range 33, P s r (33 * w + a) (33 * z + b) else …) = ∑ b ∈ range 33, P s r (33 * w + a) (33 * z + b) / (pE s (33 * w + a) + pE r (33 * z + b)) ^ (n + j)
      split_ifs with p
      --> p : n + j = 0
      --> ⊢ ∑ b ∈ range 33, P s r (33 * w + a) (33 * z + b) = ∑ b ∈ range 33, P s r (33 * w + a) (33 * z + b) / (pE s (33 * w + a) + pE r (33 * z + b)) ^ (n + j)
      · rw [p]; /-> ⊢ … = ∑ b ∈ range 33, P s r (33 * w + a) (33 * z + b) / … ^ 0 -/ simp only [pow_zero, div_one]
      --> p : ¬n + j = 0
      --> ⊢ ∑ b ∈ range 33, P s r (33 * w + a) (33 * z + b) / (pE s (33 * w + a) + pE r (33 * z + b)) ^ (n + j) = ∑ b ∈ range 33, P s r (33 * w + a) (33 * z + b) / (pE s (33 * w + a) + pE r (33 * z + b)) ^ (n + j)
      · rfl
    simp only [R2, R0, puN, hz.ne, hw.ne, if_false, mul_sum]
    --> ⊢ ∑ x ∈ range (k + 1), ∑ i ∈ range 33, bino g z (sC s) k x * (S0 g s r (33 * w + i) z ^ x * J s r w z i (n + x)) = ∑ x ∈ range 33, ∑ x_1 ∈ range 33, P s r (33 * w + x) (33 * z + x_1) * rawT g s r (33 * w + x) (33 * z + x_1) n k
    rw [sum_comm]; refine sum_congr rfl fun a _ => ?_
    --> a : ℕ;  x✝ : a ∈ range 33
    --> ⊢ ∑ x ∈ range (k + 1), bino g z (sC s) k x * (S0 g s r (33 * w + a) z ^ x * J s r w z a (n + x)) = ∑ x ∈ range 33, P s r (33 * w + a) (33 * z + x) * rawT g s r (33 * w + a) (33 * z + x) n k
    rw [sum_congr rfl fun j hj => by rw [eJ a j hj, mul_sum, mul_sum], sum_comm]
    --> ⊢ ∑ y ∈ range 33, ∑ x ∈ range (k + 1), bino g z (sC s) k x * (S0 g s r (33 * w + a) z ^ x * (P s r (33 * w + a) (33 * z + y) / (pE s (33 * w + a) + pE r (33 * z + y)) ^ (n + x))) = …
    refine sum_congr rfl fun b hb => ?_
    --> b : ℕ;  hb : b ∈ range 33
    --> ⊢ ∑ x ∈ range (k + 1), bino g z (sC s) k x * (S0 g s r (33 * w + a) z ^ x * (P s r (33 * w + a) (33 * z + b) / (pE s (33 * w + a) + pE r (33 * z + b)) ^ (n + x))) = P s r (33 * w + a) (33 * z + b) * rawT g s r (33 * w + a) (33 * z + b) n k
    have e0 s u : 0 < pE s u := add_pos_of_pos_of_nonneg (sX0 s) (vA0 h _ (Nat.mod_lt _ (by decide)))
    have hp := add_pos (e0 s (33*w+a)) (e0 r (33*z+b))
    --> hp : 0 < pE s (33 * w + a) + pE r (33 * z + b)
    have ip (x : ℝ) (n : ℕ) : (if n = 0 then 1 else x^n) = x^n := by split_ifs with p <;> simp only [p, pow_zero]
    have eS : pS g (sC s) s (33*w+a) + pS g (sC s) r (33*z+b) = S0 g s r (33*w+a) z + dif (sC s) z * tG g * (pE s (33*w+a) + pE r (33*z+b)) := by
      simp only [S0, S1, S2, pS, pE, dif, show (33*z+b)/33 = z by rw [mem_range] at hb; omega]; ring
    rw [rawT, ip, ip, eS]
    --> ⊢ … = P s r (33 * w + a) (33 * z + b) * ((S0 g s r (33 * w + a) z + dif (sC s) z * tG g * (pE s (33 * w + a) + pE r (33 * z + b))) ^ k / (pE s (33 * w + a) + pE r (33 * z + b)) ^ (n + k))
    generalize pE s (33*w+a) + pE r (33*z+b) = p at hp
    --> p : ℝ;  hp : 0 < p
    --> ⊢ ∑ x ∈ range (k + 1), bino g z (sC s) k x * (S0 g s r (33 * w + a) z ^ x * (P s r (33 * w + a) (33 * z + b) / p ^ (n + x))) = P s r (33 * w + a) (33 * z + b) * ((S0 g s r (33 * w + a) z + dif (sC s) z * tG g * p) ^ k / p ^ (n + k))
    rw [add_pow, sum_div, mul_sum]; refine sum_congr rfl fun j hj => ?_
    --> j : ℕ;  hj : j ∈ range (k + 1)
    --> ⊢ bino g z (sC s) k j * (S0 g s r (33 * w + a) z ^ j * (P s r (33 * w + a) (33 * z + b) / p ^ (n + j))) = P s r (33 * w + a) (33 * z + b) * (S0 g s r (33 * w + a) z ^ j * (dif (sC s) z * tG g * p) ^ (k - j) * ↑(k.choose j) / p ^ (n + k))
    rw [bino, show n+k = n+j+(k-j) by rw [mem_range] at hj; omega, pow_add p (n+j), mul_pow _ p]
    --> ⊢ (dif (sC s) z * tG g) ^ (k - j) * ↑(k.choose j) * … = P s r (33 * w + a) (33 * z + b) * (S0 g s r (33 * w + a) z ^ j * ((dif (sC s) z * tG g) ^ (k - j) * p ^ (k - j)) * ↑(k.choose j) / (p ^ (n + j) * p ^ (k - j)))
    generalize P _ _ _ _ = o; /-> o : ℝ  ⊢ … * (S0 g s r (33 * w + a) z ^ j * (o / p ^ (n + j))) = o * … -/ field_simp
  have eM {s r w z n k} (c : 2*n+k < grd s r w z) : M1 s r w z n k = Mo g s r w z n k := by
    refine (if_pos c).trans (sum_congr rfl fun j hj => ?_)
    --> j : ℕ;  hj : j ∈ range (k + 1)
    --> ⊢ ↑(k.choose j) * mom j / 2.0 ^ (n + j / 2) * R1 s r w z (n + j / 2) (k - j) = ↑(k.choose j) * mom j / 2 ^ (n + j / 2) * Raw g s r w z (n + j / 2) (k - j)
    rw [mem_range] at hj
    --> hj : j < k + 1
    congr 1; /-> ⊢ ↑(k.choose j) * mom j / 2.0 ^ (n + j / 2) = ↑(k.choose j) * mom j / 2 ^ (n + j / 2) -/ · norm_num
    --> ⊢ R1 s r w z (n + j / 2) (k - j) = Raw g s r w z (n + j / 2) (k - j)
    refine ((if_pos (by omega)).trans (e2 (by omega))).trans (sum_congr rfl fun a ha => sum_congr rfl fun b hb => ?_)
    --> a : ℕ;  ha : a ∈ range (puN w);  b : ℕ;  hb : b ∈ range (puN z)
    --> ⊢ P s r (33 * w + a) (33 * z + b) * rawT g s r (33 * w + a) (33 * z + b) (n + j / 2) (k - j) = pref g s r (33 * w + a) (33 * z + b) * rawT g s r (33 * w + a) (33 * z + b) (n + j / 2) (k - j)
    congr 1; refine if_pos ?_
    --> ⊢ s ≤ r ∧ (33 * w + a) / 33 ≤ (33 * z + b) / 33
    rw [pl ha, pl hb]; by_contra n; rw [grd, if_neg n] at c; /-> c : 2 * n✝ + k < 0;  n : ¬(s ≤ r ∧ w ≤ z)  ⊢ False -/ omega
  have dg {b e} (hb : b < nB) (he : e ∈ range (bN b)) (p q) : oL p b e q 0 + oL p b e q 1 + oL p b e q 2 ≤ sD (bS b) + 2*(min p 2/2) := by
    have := H.1.2.2 b hb e (mem_range.1 he)
    --> this : bL b e 0 + bL b e 1 + bL b e 2 ≤ sD (bS b)
    simp only [oL]; /-> ⊢ (((if p = 3 then if q = 0 then bL b e 0 - 2 else if q = 0 + 3 then bL b e 0 + 2 else bL b e 0 else bL b e 0) + if p = 3 then if q = 1 then bL b e 1 - 2 else if q = 1 + 3 then bL b e 1 + 2 else bL b e 1 else bL b e 1) + if p = 3 then if q = 2 then bL b e 2 - 2 else if q = 2 + 3 then bL b e 2 + 2 else bL b e 2 else bL b e 2) ≤ sD (bS b) + 2 * (min p 2 / 2) -/ split_ifs <;> omega
  have e0 {b c} (hb : b < nB) (hc : c < nB) (l : bS b ≤ bS c) (p o) : G1 b c p o = ip (Op h g p b) (Op h g o c) := by
    refine gd ((if_pos l).trans ?_) fun n => Op0 h g H hb hc n _ _
    --> ⊢ G0 p b o c = (ip (Op h g p b)) (Op h g o c)
    rw [Op]; simp only [LinearMap.map_sum₂, LinearMap.map_smul₂]
    --> ⊢ G0 p b o c = ∑ x ∈ range (bN b), ∑ x_1 ∈ range (oN p), oC p b x x_1 • (ip (Atm h g (min p 2) (bS b) (oL p b x x_1))) (Op h g o c)
    refine sum_congr rfl fun e he => sum_congr rfl fun q _ => oz.trans (cl ?_)
    --> e : ℕ;  he : e ∈ range (bN b);  q : ℕ;  x✝ : q ∈ range (oN p)
    --> ⊢ (∑ f ∈ range (bN c), ∑ u ∈ range (oN o), if oZ0 o c f u = 1 then 0 else oC o c f u * At (bS b) (bS c) (min (min p 2) (min o 2)) (max (min p 2) (min o 2)) (oL p b e q 0 + oL o c f u 0) (oL p b e q 1 + oL o c f u 1) (oL p b e q 2) (oL o c f u 2)) = (ip (Atm h g (min p 2) (bS b) (oL p b e q))) (Op h g o c)
    rw [Op]; simp only [map_sum, map_smul]
    --> ⊢ … = ∑ x ∈ range (bN c), ∑ x_1 ∈ range (oN o), oC o c x x_1 • … (Atm h g (min o 2) (bS c) (oL o c x x_1))
    refine sum_congr rfl fun f hf => sum_congr rfl fun u _ => oz.trans (cl ?_)
    --> f : ℕ;  hf : f ∈ range (bN c);  u : ℕ;  x✝ : u ∈ range (oN o)
    --> ⊢ … = … (Atm h g (min o 2) (bS c) (oL o c f u))
    have d1 := dg hb he p q; have d2 := dg hc hf o u
    --> d1 : oL p b e q 0 + oL p b e q 1 + oL p b e q 2 ≤ sD (bS b) + 2 * (min p 2 / 2)
    --> d2 : oL o c f u 0 + oL o c f u 1 + oL o c f u 2 ≤ sD (bS c) + 2 * (min o 2 / 2)
    generalize min p 2 = w at *; generalize min o 2 = z at *
    --> w : ℕ;  d1 : oL p b e q 0 + oL p b e q 1 + oL p b e q 2 ≤ sD (bS b) + 2 * (w / 2);  z : ℕ
    --> d2 : oL o c f u 0 + oL o c f u 1 + oL o c f u 2 ≤ sD (bS c) + 2 * (z / 2)
    --> ⊢ At (bS b) (bS c) (min w z) (max w z) (oL p b e q 0 + oL o c f u 0) (oL p b e q 1 + oL o c f u 1) (oL p b e q 2) (oL o c f u 2) = (ip (Atm h g w (bS b) (oL p b e q))) (Atm h g z (bS c) (oL o c f u))
    refine Eq.trans ?_ ((m5 h g (bS b) (bS c) (min w z) (max w z) (oL p b e q) (oL o c f u)).symm.trans ?_)
    --> ⊢ … = if (oL p b e q 0 + oL o c f u 0) % 2 = 1 ∨ (oL p b e q 1 + oL o c f u 1) % 2 = 1 then 0 else mom (oL p b e q 0 + oL o c f u 0) * mom (oL p b e q 1 + oL o c f u 1) * ∑ j ∈ range (oL o c f u 2 + 1), bino g (sC (bS b)) (sC (bS c)) (oL o c f u 2) j * Mo g (bS b) (bS c) (min w z) (max w z) ((oL p b e q 0 + oL o c f u 0) / 2 + (oL p b e q 1 + oL o c f u 1) / 2) (oL p b e q 2 + j)
    · refine if_congr Iff.rfl rfl (cl (sum_congr rfl fun j hj => ?_))
      --> j : ℕ;  hj : j ∈ range (oL o c f u 2 + 1)
      --> ⊢ … * M1 (bS b) (bS c) (min w z) (max w z) … (oL p b e q 2 + j) = bino g (sC (bS b)) (sC (bS c)) (oL o c f u 2) j * Mo g (bS b) (bS c) (min w z) (max w z) ((oL p b e q 0 + oL o c f u 0) / 2 + (oL p b e q 1 + oL o c f u 1) / 2) (oL p b e q 2 + j)
      rw [mem_range] at hj
      --> hj : j < oL o c f u 2 + 1
      rw [eM]; rw [grd, if_pos ⟨l, by omega⟩]; /-> ⊢ 2 * … + (oL p b e q 2 + j) < sD (bS b) + sD (bS c) + 2 * (min w z / 2) + 2 * (max w z / 2) + 1 -/ omega
    --> ⊢ ∫ (y : Space), Pw g (min w z) y * Pw g (max w z) y * (gt g (bS b) (oL p b e q) y * gt g (bS c) (oL o c f u) y) = …
    rw [ip_eq]; congr 1 with y
    --> y : Space  ⊢ … = ↑(Atm h g w (bS b) (oL p b e q)) y * ↑(Atm h g z (bS c) (oL o c f u)) y
    rcases le_total w z with k | k <;> simp only [Atm, k, min_eq_left, min_eq_right, max_eq_left, max_eq_right] <;> ring
  have bs (s t : Finset ℕ) (x y : ℕ → ℝ) (a b : ℕ → TS) : ∑ i ∈ s, x i * ∑ j ∈ t, y j * ip (a i) (b j) = ip (∑ i ∈ s, x i • a i) (∑ j ∈ t, y j • b j) := by
    rw [LinearMap.map_sum₂]; /-> ⊢ ∑ i ∈ s, x i * ∑ j ∈ t, y j * (ip (a i)) (b j) = ∑ i ∈ s, (ip (x i • a i)) (∑ j ∈ t, y j • b j) -/ simp [mul_sum, mul_left_comm]
  have e3 {b c} (hb : b < nB) (hc : c < nB) (o p) : ∑ x ∈ range 4, wt o x * ∑ y ∈ range 4, wt p y * (if bS b ≤ bS c then G1 b c x y else G1 c b y x) = ip (Kop h g o b) (Kop h g p c) := by
    refine Eq.trans (sum_congr rfl fun x _ => cl (sum_congr rfl fun y _ => cl ?_)) (bs ..)
    --> x : ℕ;  x✝¹ : x ∈ range 4;  y : ℕ;  x✝ : y ∈ range 4
    --> ⊢ (if bS b ≤ bS c then G1 b c x y else G1 c b y x) = (ip (Op h g x b)) (Op h g y c)
    split_ifs with l
    --> l : bS b ≤ bS c  ⊢ G1 b c x y = (ip (Op h g x b)) (Op h g y c)
    · exact e0 hb hc l _ _
    --> l : ¬bS b ≤ bS c  ⊢ G1 c b y x = (ip (Op h g x b)) (Op h g y c)
    · rw [e0 hc hb (by omega), ipc]
  have zK {b c} (hb : b < nB) (hc : c < nB) (n : ¬bp b = bp c) (o p) : ip (Kop h g o b) (Kop h g p c) = 0 := zl fun _ _ => zr fun _ _ => Op0 h g H hb hc n _ _
  have e3 {b c} (hb : b < nB) (hc : c < nB) (o p) : G3 o b p c = _ := gd (e3 hb hc o p) fun n => zK hb hc n _ _
  --> e3 : ∀ {b c : ℕ}, b < nB → c < nB → ∀ (o p : ℕ), G3 o b p c = (ip (Kop h g o b)) (Kop h g p c)
  have ci {l e} (hl : l < 2*nP) (he : e ∈ range (cN l)) := H.1.2.1 l hl e (mem_range.1 he)
  --> ci : ∀ {l e : ℕ}, l < 2 * nP → e ∈ range (cN l) → cI l e < nB
  have cp {l e} (hl : l < 2*nP) (he : e ∈ range (cN l)) := H.2.2.2.2.1.1 l hl e (mem_range.1 he)
  --> cp : ∀ {l e : ℕ}, l < 2 * nP → e ∈ range (cN l) → bp (cI l e) = bp (cI l 0)
  have zY {b l} (hb : b < nB) (hl : l < 2*nP) (n : ¬bp b = bp (cI l 0)) (o p) : ip (Kop h g o b) (Vc h g p l) = 0 := zr fun e he => zK hb (ci hl he) (by rwa [cp hl he]) _ _
  have eY {b l} (hb : b < nB) (hl : l < 2*nP) (o p) : Yt p l o b = ip (Kop h g o b) (Vc h g p l) := by
    refine gd ?_ fun n => zY hb hl n _ _
    --> ⊢ ∑ e ∈ range (cN l), cV g (cO l + e) * G3 o b p (cI l e) = (ip (Kop h g o b)) (Vc h g p l)
    simp only [Vc, map_sum, map_smul]
    --> ⊢ … = ∑ x ∈ range (cN l), cV g (cO l + x) • (ip (Kop h g o b)) (Kop h g p (cI l x))
    exact sum_congr rfl fun e he => cl (e3 hb (ci hl he) _ _)
  have eE {k l} (hk : k < 2*nP) (hl : l < 2*nP) (o p) : E o k p l = ip (Vc h g o k) (Vc h g p l) := by
    refine gd ?_ fun n => zl fun e he => zY (ci hk he) hl (by rwa [cp hk he]) _ _
    --> ⊢ ∑ e ∈ range (cN k), cV g (cO k + e) * Yt p l o (cI k e) = (ip (Vc h g o k)) (Vc h g p l)
    rw [Vc.eq_1 h g o k]; simp only [LinearMap.map_sum₂, LinearMap.map_smul₂]
    --> ⊢ … = ∑ x ∈ range (cN k), cV g (cO k + x) • (ip (Kop h g o (cI k x))) (Vc h g p l)
    exact sum_congr rfl fun e he => cl (eY (ci hk he) hl _ _)
  have np : 110 ≤ nP := Nat.le_add_right _ _
  clear_value E
  have eT {v l} (hv : v < nP) (hl : l < 2*nP) (p) : T v p l = ip (rs h g v) (Vc h g p l) := by
    simp (disch := omega) only [T, sum_range, eE, rs, ph, map_add, map_sub, map_sum, map_smul, LinearMap.add_apply, LinearMap.sub_apply, LinearMap.smul_apply, LinearMap.sum_apply, smul_eq_mul]
  clear_value T
  have o' := (ite_eq_left_iff.1 o).mt zero_ne_one
  --> o' : ¬¬((∀ x < 2, ∀ i < 55, ∑ j ∈ range 55, (|N x i j| + |N x j i|) / 2 ≤ 2 * N x i i) ∧ 0 < 1 + ∑ v ∈ range nP, ∑ w ∈ range nP, |D v w + D w v| ∧ ∀ v < nP, ∑ w ∈ range nP, |D v w + D w v| ≤ 4 * D v v)
  obtain ⟨o1, -, o2⟩ := not_not.1 o'
  --> o1 : ∀ x < 2, ∀ i < 55, ∑ j ∈ range 55, (|N x i j| + |N x j i|) / 2 ≤ 2 * N x i i
  --> o2 : ∀ v < nP, ∑ w ∈ range nP, |D v w + D w v| ≤ 4 * D v v
  constructor
  --> ⊢ ∀ x < 2, psd 55 fun i j => -(ip (Vc h g x (nP + (55 * x + i)))) (Vc h g 2 (nP + (55 * x + j))) - if i = j then 1 else 0
  · refine fun x hx => psd_congr (psd_of_dominant (A := N x) (o1 x hx)) fun i hi j hj => ?_
    --> x : ℕ;  hx : x < 2;  i : ℕ;  hi : i < 55;  j : ℕ;  hj : j < 55
    --> ⊢ N x i j = -(ip (Vc h g x (nP + (55 * x + i)))) (Vc h g 2 (nP + (55 * x + j))) - if i = j then 1 else 0
    simp (disch := omega) only [N, eE]; /-> ⊢ (… - if i = j then 1.0 else 0) = -(ip (Vc h g x (nP + (55 * x + i)))) (Vc h g 2 (nP + (55 * x + j))) - if i = j then 1 else 0 -/ norm_num
  --> ⊢ psd nP fun v w => gV g (gI v w) - ((ip (ph h g v)) (Vc h g 2 w) - (ip (rs h g v)) (Vc h g 2 w) + (ip (rs h g v)) (rs h g w) / dlt)
  have : psd nP D := by
    have : psd nP fun v w => D v w + D w v := psd_of_dominant fun v hv => by
      --> v : ℕ;  hv : v < nP  ⊢ ∑ j ∈ range nP, (|D v j + D j v| + |D j v + D v j|) / 2 ≤ 2 * (D v v + D v v)
      simp only [add_comm (D _ v) (D v _), add_self_div_two]; /-> ⊢ ∑ x ∈ range nP, |D v x + D x v| ≤ 2 * (D v v + D v v) -/ linarith [o2 v hv]
    intro x
    have := quad_nonneg this x
    --> this : 0 ≤ quad nP (fun v w => D v w + D w v) x
    rw [quad_add, quad_transpose (A := D)] at this
    --> this : 0 ≤ quad nP D x + quad nP D x
    change 0 ≤ quad nP D x; linarith
  refine psd_congr this fun v hv w hw => ?_
  --> v : ℕ;  hv : v < nP;  w : ℕ;  hw : w < nP
  --> ⊢ D v w = gV g (gI v w) - ((ip (ph h g v)) (Vc h g 2 w) - (ip (rs h g v)) (Vc h g 2 w) + (ip (rs h g v)) (rs h g w) / dlt)
  rw [rs.eq_1 h g w]
  --> ⊢ D v w = gV g (gI v w) - (… + (ip (rs h g v)) (Vc h g 0 w + Vc h g 1 w + dlt • Vc h g 2 w + ∑ f ∈ range 110, (ip (ph h g f)) (Vc h g 2 w) • ph h g f - ph h g w) / dlt)
  simp (disch := omega) only [D, sum_range, eE, eT, ph, map_add, map_sub, map_sum, map_smul, smul_eq_mul]
def Hf := Kf h g 0 + Kf h g 1 + dlt • ip
lemma stage1 (H : One.Facts) (hg : g < nG) (y u) : 2 * ∑ v ∈ range nP, y v * ip (ph h g v) u - quad nP (fun v w => gV g (gI v w)) y ≤ Hf h g u u + ∑ f ∈ range 110, ip (ph h g f) u * ip (ph h g f) u := by
  obtain ⟨o1, o2⟩ := one_ok h g H (by
    --> ⊢ one g = 1
    have := H.2.2.1 (g/4) (by unfold nG at hg; omega) (g%4) (by omega)
    --> this : nG ≤ 4 * (g / 4) + g % 4 ∨ one (4 * (g / 4) + g % 4) = 1
    rw [Nat.div_add_mod] at this; /-> this : nG ≤ g ∨ one g = 1 -/ omega)
  --> o1 : ∀ x < 2, psd 55 fun i j => -(ip (Vc h g x (nP + (55 * x + i)))) (Vc h g 2 (nP + (55 * x + j))) - if i = j then 1 else 0
  --> o2 : psd nP fun v w => gV g (gI v w) - ((ip (ph h g v)) (Vc h g 2 w) - (ip (rs h g v)) (Vc h g 2 w) + (ip (rs h g v)) (rs h g w) / dlt)
  have k x (hx : x < 2) (f : TS) : 0 ≤ Kf h g x f f + ∑ i ∈ range 55, ip (ph h g (55*x+i)) f * ip (ph h g (55*x+i)) f := by
    have := ((isL2Form_form₁ (wU h g x)).1.mul (alp x)).finite_rank_le (u := fun i => (Vc h g 2 (nP+(55*x+i))).1) (d := fun _ => 1)
      ((count h hx (cen g x)).mono fun f t => ⟨t, mul_nonneg (alp0 x).le⟩) (fun _ _ => TS.t _) (by simp) (by simpa only [← Kfe h, KfV h g hx] using o1 x hx) f.1 f.2
    --> this : 0 ≤ alp x * form₁ (fun y => UU x (cen g x) y / alp x) ↑f ↑f + ∑ i ∈ range 55, (alp x * form₁ (fun y => UU x (cen g x) y / alp x) ↑(Vc h g 2 (nP + (55 * x + i))) ↑f) ^ 2 / 1
    simp only [← Kfe h, KfV h g hx, div_one, sq] at this
    --> this : 0 ≤ ((Kf h g x) f) f + ∑ x_1 ∈ range 55, (ip (Vc h g x (nP + (55 * x + x_1)))) f * (ip (Vc h g x (nP + (55 * x + x_1)))) f
    refine this.trans_eq (ca (sum_congr rfl fun i hi => ?_))
    --> i : ℕ;  hi : i ∈ range 55
    --> ⊢ (ip (Vc h g x (nP + (55 * x + i)))) f * (ip (Vc h g x (nP + (55 * x + i)))) f = …
    rw [ph, show opv (55*x+i) = x by rw [mem_range] at hi; unfold opv; /-> hi : i < 55  ⊢ min ((55 * x + i) / 55) 2 = x -/ omega]
  obtain ⟨A, eA⟩ : ∃ A : TS →ₗ[ℝ] TS →ₗ[ℝ] ℝ, ∀ a b, A a b = Kf h g 0 a b + Kf h g 1 a b + dlt * ip a b + ∑ f ∈ range 110, ip (ph h g f) a * ip (ph h g f) b :=
    ⟨Hf h g + ∑ f ∈ range 110, (ip (ph h g f)).smulRight (ip (ph h g f)), by simp [Hf]⟩
  have := resid A (fun a b => by simp only [eA, Kfs h g _ a b, ipc a b, mul_comm]) H.1.1 (fun f => by
    --> f : ↥TS  ⊢ dlt * (ip f) f ≤ (A f) f
    have a := k 0 (by omega) f; have b := k 1 (by omega) f
    --> a : 0 ≤ ((Kf h g 0) f) f + ∑ i ∈ range 55, (ip (ph h g (55 * 0 + i))) f * (ip (ph h g (55 * 0 + i))) f
    --> b : 0 ≤ ((Kf h g 1) f) f + ∑ i ∈ range 55, (ip (ph h g (55 * 1 + i))) f * (ip (ph h g (55 * 1 + i))) f
    simp only [mul_zero, zero_add, mul_one] at a b
    --> a : 0 ≤ ((Kf h g 0) f) f + ∑ x ∈ range 55, (ip (ph h g x)) f * (ip (ph h g x)) f
    --> b : 0 ≤ ((Kf h g 1) f) f + ∑ x ∈ range 55, (ip (ph h g (55 + x))) f * (ip (ph h g (55 + x))) f
    rw [eA, sum_range_add _ 55 55]; linarith) (Vc h g 2) (ph h g) (rs h g) (fun v f => by simp [eA, KfV, rs]) nP y u
  --> this : 2 * ∑ v ∈ range nP, y v * (ip (ph h g v)) u - quad nP (fun v w => (ip (ph h g v)) (Vc h g 2 w) - (ip (rs h g v)) (Vc h g 2 w) + (ip (rs h g v)) (rs h g w) / dlt) y ≤ (A u) u
  rw [eA] at this
  --> this : … ≤ ((Kf h g 0) u) u + ((Kf h g 1) u) u + dlt * (ip u) u + ∑ f ∈ range 110, (ip (ph h g f)) u * (ip (ph h g f)) u
  simp only [Hf, LinearMap.add_apply, LinearMap.smul_apply, smul_eq_mul]
  --> ⊢ … ≤ ((Kf h g 0) u) u + ((Kf h g 1) u) u + dlt * (ip u) u + …
  linarith [quad_le o2 y]
def X (a : ℕ) : TS := ⟨chi g a, tchi g a⟩
def So (p : ℕ) : TS := ∑ a ∈ range nM, oCC g a p • X g a
def Ds (a : ℕ) : TS := ∑ p ∈ range nS, oD g a p • So g p
lemma stage2 (H : One.Facts) (hg : g < nG) (c u) : 2 * ∑ a ∈ range nM, c a * ip (X g a - Ds g a) u - quad nM (oK g) c ≤ Hf h g u u - quad nS (oH g) (fun p => ip (So g p) u) := by
  have ep a (ha : a ∈ range nM) : ph h g (110+a) = X g a := by
    obtain ⟨p, q, r⟩ := H.2.1 g hg a (mem_range.1 ha)
    --> p : cN (nP + (110 + a)) = 1;  q : cI (nP + (110 + a)) 0 = a;  r : cV g (cO (nP + (110 + a))) = 1
    apply Subtype.ext
    --> ⊢ ↑(ph h g (110 + a)) = ↑(X g a)
    simp [ph, show opv (110+a) = 2 by unfold opv; omega, Vc, p, q, r, Kop2, X]
  let x i := if i < 110 then ip (ph h g i) u else if i - 110 < nS then ip (So g (i-110)) u else c (i-110-nS)
  have s1 := stage1 h g H hg (fun v => ∑ k ∈ range nW, x k * oY g k v) u
  --> s1 : (2 * ∑ v ∈ range nP, (∑ k ∈ range nW, x k * oY g k v) * (ip (ph h g v)) u - quad nP (fun v w => gV g (gI v w)) fun v => ∑ k ∈ range nW, x k * oY g k v) ≤ ((Hf h g) u) u + ∑ f ∈ range 110, (ip (ph h g f)) u * (ip (ph h g f)) u
  have s2 := quad_le (H.2.2.2.1 g hg) x
  --> s2 : quad nW (fun i j => ∑ v ∈ range nP, oY g i v * oGY g j v) x ≤ quad nW (oQ g) x
  have e1 : quad nP (fun v w => gV g (gI v w)) (fun v => ∑ k ∈ range nW, x k * oY g k v) = quad nW (fun i j => ∑ v ∈ range nP, oY g i v * oGY g j v) x := by
    rw [quad_conj]; /-> ⊢ ∑ a ∈ range nW, ∑ b ∈ range nW, (x a * ∑ i ∈ range nP, ∑ j ∈ range nP, oY g a i * gV g (gI i j) * oY g b j) * x b = … -/ simp only [quad, oGY, mul_sum, mul_assoc]
  let z i := ∑ k ∈ range nW, x k * oZ g i k
  have x0 i (hi : i ∈ range 110) : x i = ip (ph h g i) u := if_pos (mem_range.1 hi)
  have x1 i (hi : i ∈ range nS) : x (110+i) = ip (So g i) u := by simp [x, mem_range.1 hi]
  have x2 i : x (110+(nS+i)) = c i := by simp [x]
  clear_value x
  have one : (1.0:ℝ) = 1 := by norm_num
  have e2 : ∑ v ∈ range nP, (∑ k ∈ range nW, x k * oY g k v) * ip (ph h g v) u = ∑ i ∈ range 110, z i * ip (ph h g i) u + (∑ a ∈ range nM, c a * ip (X g a) u + ∑ p ∈ range nS, z (110+p) * ip (So g p) u) := by
    rw [nP, sum_range_add]; refine congrArg₂ _ (sum_congr rfl fun i hi => by simp only [oY, mem_range.1 hi, if_true, z]) ?_
    --> ⊢ ∑ x_1 ∈ range nM, (∑ k ∈ range nW, x k * oY g k (110 + x_1)) * (ip (ph h g (110 + x_1))) u = … + …
    simp only [So, LinearMap.map_sum₂, LinearMap.map_smul₂, mul_sum, sum_comm (s := range nS), ← sum_add_distrib]
    --> ⊢ … = ∑ x ∈ range nM, (c x * (ip (X g x)) u + ∑ x_1 ∈ range nS, z (110 + x_1) * oCC g x x_1 • (ip (X g x)) u)
    refine sum_congr rfl fun a ha => ?_
    --> a : ℕ;  ha : a ∈ range nM
    --> ⊢ (∑ k ∈ range nW, x k * oY g k (110 + a)) * (ip (ph h g (110 + a))) u = c a * (ip (X g a)) u + ∑ x ∈ range nS, z (110 + x) * oCC g a x • (ip (X g a)) u
    have : 110+(nS+a) < nW := by rw [mem_range] at ha; unfold nW; /-> ha : a < nM  ⊢ 110 + (nS + a) < 110 + (nS + nM) -/ omega
    simp [ep a ha, oY, one, mul_add, sum_add_distrib, this, x2, add_mul, z, mul_sum, sum_mul]
    --> ⊢ ∑ x_1 ∈ range nW, ∑ i ∈ range nS, x x_1 * (oCC g a i * oZ g (110 + i) x_1) * (ip (X g a)) u = ∑ x_1 ∈ range nS, ∑ i ∈ range nW, x i * oZ g (110 + x_1) i * (oCC g a x_1 * (ip (X g a)) u)
    rw [sum_comm]; congr! 2; /-> a✝¹ : x✝¹ ∈ range nS;  a✝ : x✝ ∈ range nW  ⊢ x x✝ * (oCC g a x✝¹ * oZ g (110 + x✝¹) x✝) * (ip (X g a)) u = x x✝ * oZ g (110 + x✝¹) x✝ * (oCC g a x✝¹ * (ip (X g a)) u) -/ ring
  have e3 : quad nW (oQ g) x = ∑ i ∈ range 110, (2*(z i * ip (ph h g i) u) - ip (ph h g i) u * ip (ph h g i) u) + (∑ p ∈ range nS, (2*(z (110+p) * ip (So g p) u) - ∑ q ∈ range nS, ip (So g p) u * oH g p q * ip (So g q) u) + ∑ a ∈ range nM, (2*(c a * ip (Ds g a) u) + ∑ b ∈ range nM, c a * oK g a b * c b)) := by
    have sp (f : ℕ → ℝ) : ∑ i ∈ range nW, f i = ∑ i ∈ range 110, f i + (∑ i ∈ range nS, f (110+i) + ∑ i ∈ range nM, f (110+(nS+i))) := by rw [nW, sum_range_add, sum_range_add]
    have lt {i n : ℕ} (h : i ∈ range n) : (i < n) = True := by simpa using h
    have nl (a b : ℕ) : (a + b < a) = False := by simp
    have zz i (a : ℝ) : ∑ j ∈ range nW, a * (2*oZ g i j) * x j = 2*(z i*a) := by simp only [z, sum_mul, mul_sum]; congr! 1; /-> a✝ : x✝ ∈ range nW  ⊢ a * (2 * oZ g i x✝) * x x✝ = 2 * (x x✝ * oZ g i x✝ * a) -/ ring
    rw [quad, sp]
    --> ⊢ ∑ i ∈ range 110, ∑ j ∈ range nW, x i * oQ g i j * x j + (∑ i ∈ range nS, ∑ j ∈ range nW, x (110 + i) * oQ g (110 + i) j * x j + ∑ i ∈ range nM, ∑ j ∈ range nW, x (110 + (nS + i)) * oQ g (110 + (nS + i)) j * x j) = …
    refine congrArg₂ _ ?_ (congrArg₂ _ ?_ ?_) <;> refine sum_congr rfl fun i hi => ?_
    --> i : ℕ;  hi : i ∈ range 110
    --> ⊢ ∑ j ∈ range nW, x i * oQ g i j * x j = 2 * (z i * (ip (ph h g i)) u) - (ip (ph h g i)) u * (ip (ph h g i)) u
    · have : i < nW := by rw [mem_range] at hi; unfold nW; /-> hi : i < 110  ⊢ i < 110 + (nS + nM) -/ omega
      simp [oQ, lt hi, mul_sub, sub_mul, zz, one, this, x0 i hi]
    --> i : ℕ;  hi : i ∈ range nS
    --> ⊢ … = 2 * (z (110 + i) * (ip (So g i)) u) - ∑ q ∈ range nS, (ip (So g i)) u * oH g i q * (ip (So g q)) u
    · simp only [oQ, nl, Nat.add_sub_cancel_left, lt hi, if_true, if_false, mul_sub, sub_mul, sum_sub_distrib, zz]
      --> ⊢ 2 * (z (110 + i) * x (110 + i)) - ∑ x_1 ∈ range nW, (x (110 + i) * if x_1 < 110 then 0 else if x_1 - 110 < nS then oH g i (x_1 - 110) else 0) * x x_1 = …
      rw [sp, x1 i hi]; simp only [sum_range, Fin.is_lt, nl, Nat.add_sub_cancel_left, if_true, if_false, fun i : Fin nS => x1 i (mem_range.2 i.2), mul_zero, zero_mul, sum_const_zero, zero_add, add_zero]
    --> i : ℕ;  hi : i ∈ range nM  ⊢ … = 2 * (c i * (ip (Ds g i)) u) + ∑ b ∈ range nM, c i * oK g i b * c b
    · rw [sp]; simp only [oQ, sum_range, Fin.is_lt, nl, Nat.add_sub_cancel_left, if_true, if_false, fun i : Fin nS => x1 i (mem_range.2 i.2), x2, mul_zero, zero_mul, sum_const_zero, zero_add]
      --> ⊢ ∑ x, c i * (2 * oD g i ↑x) * (ip (So g ↑x)) u + ∑ i_1, c i * oK g i ↑i_1 * c ↑i_1 = 2 * (c i * (ip (Ds g i)) u) + ∑ i_1, c i * oK g i ↑i_1 * c ↑i_1
      simp [Ds, mul_sum, sum_range]; congr! 1; /-> x✝ : Fin nS;  a✝ : x✝ ∈ univ  ⊢ c i * (2 * oD g i ↑x✝) * (ip (So g ↑x✝)) u = 2 * (c i * (oD g i ↑x✝ * (ip (So g ↑x✝)) u)) -/ ring
  rw [e1, e2] at s1; rw [e3] at s2
  --> s2 : … ≤ ∑ i ∈ range 110, (2 * (z i * (ip (ph h g i)) u) - (ip (ph h g i)) u * (ip (ph h g i)) u) + (∑ p ∈ range nS, (2 * (z (110 + p) * (ip (So g p)) u) - ∑ q ∈ range nS, (ip (So g p)) u * oH g p q * (ip (So g q)) u) + ∑ a ∈ range nM, (2 * (c a * (ip (Ds g a)) u) + ∑ b ∈ range nM, c a * oK g a b * c b))
  --> s1 : 2 * (∑ i ∈ range 110, z i * (ip (ph h g i)) u + (∑ a ∈ range nM, c a * (ip (X g a)) u + ∑ p ∈ range nS, z (110 + p) * (ip (So g p)) u)) - quad nW (fun i j => ∑ v ∈ range nP, oY g i v * oGY g j v) x ≤ …
  simp only [sum_add_distrib, sum_sub_distrib, ← mul_sum] at s2
  --> s2 : … ≤ 2 * ∑ i ∈ range 110, z i * (ip (ph h g i)) u - ∑ x ∈ range 110, (ip (ph h g x)) u * (ip (ph h g x)) u + (2 * ∑ i ∈ range nS, z (110 + i) * (ip (So g i)) u - ∑ x ∈ range nS, ∑ q ∈ range nS, (ip (So g x)) u * oH g x q * (ip (So g q)) u + (2 * ∑ i ∈ range nM, c i * (ip (Ds g i)) u + ∑ x ∈ range nM, ∑ b ∈ range nM, c x * oK g x b * c b))
  rw [quad, quad]; simp only [map_sub, LinearMap.sub_apply, mul_sub, sum_sub_distrib]
  --> ⊢ 2 * ∑ x ∈ range nM, c x * (ip (X g x)) u - 2 * ∑ x ∈ range nM, c x * (ip (Ds g x)) u - ∑ i ∈ range nM, ∑ j ∈ range nM, c i * oK g i j * c j ≤ ((Hf h g) u) u - ∑ i ∈ range nS, ∑ j ∈ range nS, (ip (So g i)) u * oH g i j * (ip (So g j)) u
  linarith
end L
end
end

-- Module Eri
def Eri.Facts : Prop :=
  (∀ «a» : ℕ, «a» < (Numerics.«nM») → (((Numerics.«sC» (Numerics.«bS» «a»)) < (2 : ℕ)) ∧ (((Numerics.«pp» «a») < (4 : ℕ)) ∧ (∀ «e» : ℕ, «e» < (Numerics.«bN» «a») → ((((Numerics.«bL» «a» «e» (0 : ℕ)) % (2 : ℕ)) = ((Numerics.«pp» «a») % (2 : ℕ))) ∧ (((Numerics.«bL» «a» «e» (1 … (the rest restates the numerics in Lean)
section
noncomputable section
namespace L
open QM Numerics Finset QM.Gaussian QM.HermiteGaussian
def JJ (b : ℝ) (f g : ℝ → ℝ) := ∫ x, ∫ y, f x * g y * Real.exp (-b*(x-y)^2)
def den (g w d : ℕ) (x : ℝ) := line (dA w d) 0 (dI w d) x * line (dB w d) (tG g) (dJ w d) x
lemma gH_eq (n : ℕ) (p x : ℝ) : D n p x = gH n (-2*p) x 0 1 0 * Real.exp (-p*x^2) := by
  have : ∀ (k : ℕ) (a b : ℝ), D k p x = a*Real.exp (-p*x^2) → k*D (k-1) p x = k*b*Real.exp (-p*x^2) → D (k+n) p x = gH n (-2*p) x k a b * Real.exp (-p*x^2) := by
    induction n with
    --> ⊢ ∀ (k : ℕ) (a b : ℝ), D k p x = a * Real.exp (-p * x ^ 2) → … → D (k + 0) p x = gH 0 (-2 * p) x k a b * Real.exp (-p * x ^ 2)
    | zero => intro k a b h _; rw [gH]; /-> k : ℕ;  a b : ℝ;  h : D k p x = a * Real.exp (-p * x ^ 2);  a✝ : ↑k * D (k - 1) p x = ↑k * b * Real.exp (-p * x ^ 2)  ⊢ D (k + 0) p x = (if 0 = 0 then a else gH (0 - 1) (-2 * p) x (k + 1) (-2 * p * (x * a + ↑k * b)) a) * Real.exp (-p * x ^ 2) -/ simpa using h
    | succ n ih =>
      --> ih : ∀ (k : ℕ) (a b : ℝ), D k p x = a * Real.exp (-p * x ^ 2) → ↑k * D (k - 1) p x = ↑k * b * Real.exp (-p * x ^ 2) → D (k + n) p x = gH n (-2 * p) x k a b * Real.exp (-p * x ^ 2)
      --> ⊢ ∀ (k : ℕ) (a b : ℝ), D k p x = a * Real.exp (-p * x ^ 2) → … → D (k + (n + 1)) p x = gH (n + 1) (-2 * p) x k a b * Real.exp (-p * x ^ 2)
      intro k a b h g
      --> k : ℕ;  a b : ℝ;  h : D k p x = a * Real.exp (-p * x ^ 2)
      --> g : ↑k * D (k - 1) p x = ↑k * b * Real.exp (-p * x ^ 2)
      rw [gH, if_neg (by omega), Nat.add_sub_cancel, ← ih]
      --> ⊢ D (k + (n + 1)) p x = D (k + 1 + n) p x
      · congr 1; /-> ⊢ k + (n + 1) = k + 1 + n -/ omega
      --> ⊢ D (k + 1) p x = -2 * p * (x * a + ↑k * b) * Real.exp (-p * x ^ 2)
      · rw [D_succ, g, h]; /-> ⊢ -2 * p * (x * (a * Real.exp (-p * x ^ 2)) + ↑k * b * Real.exp (-p * x ^ 2)) = … -/ ring
      --> ⊢ ↑(k + 1) * D (k + 1 - 1) p x = ↑(k + 1) * a * Real.exp (-p * x ^ 2)
      · rw [Nat.add_sub_cancel, h]; /-> ⊢ ↑(k + 1) * (a * Real.exp (-p * x ^ 2)) = ↑(k + 1) * a * Real.exp (-p * x ^ 2) -/ ring
  simpa using this 0 1 0 (by simp [D_zero]) (by simp)
lemma JJ_eq {g w d e k} (hp : 0 < dA w d + dB w d) (hq : 0 < dA w e + dB w e) (hb : 0 ≤ rB k) : JJ (rB k) (den g w d) (den g w e) = dJJ g w d e k := by
  have I {p q : ℝ} (hp : 0 < p) (hq : 0 ≤ q) (t s P C) : Integrable fun x => D t p (P-x) * D s q (x-C) := by
    have := ((trial_D hp t).tempered_mul ((tempered_D hq s).comp (show Tempered fun x : ℝ => P-C-x by fun_prop))).integrable.comp_sub_left P
    --> this : Integrable (fun t_1 => D s q (P - C - (P - t_1)) * D t p (P - t_1)) volume
    refine this.congr (.of_forall fun x => ?_); /-> x : ℝ  ⊢ (fun t_1 => D s q (P - C - (P - t_1)) * D t p (P - t_1)) x = (fun x => D t p (P - x) * D s q (x - C)) x -/ simp [mul_comm]
  have K {d} (hp : 0 < dA w d + dB w d) {q : ℝ} (hq : 0 ≤ q) (s C) : Integrable (fun x => den g w d x * D s q (x-C)) ∧ ∫ x, den g w d x * D s q (x-C) = ∑ u ∈ range (dI w d+dJ w d+1), dE g w d u * (√(Real.pi/(dA w d+dB w d+q)) * D (u+s) ((dA w d+dB w d)*q/(dA w d+dB w d+q)) (dB w d*tG g/(dA w d+dB w d)-C)) := by
    simp only [den, line_mul hp.ne', sum_mul, mul_assoc]
    refine ⟨integrable_finsetSum _ fun _ _ => (I hp hq ..).const_mul _, ?_⟩
    --> ⊢ ∫ (x : ℝ), ∑ x_1 ∈ range (dI w d + dJ w d + 1), qm_product (dA w d) 0 (dI w d) (dB w d) (tG g) (dJ w d) x_1 * (D x_1 (dA w d + dB w d) ((dA w d * 0 + dB w d * tG g) / (dA w d + dB w d) - x) * D s q (x - C)) = …
    rw [integral_finsetSum _ fun _ _ => (I hp hq ..).const_mul _]
    --> ⊢ ∑ i ∈ range (dI w d + dJ w d + 1), ∫ (a : ℝ), qm_product (dA w d) 0 (dI w d) (dB w d) (tG g) (dJ w d) i * (D i (dA w d + dB w d) (… - a) * D s q (a - C)) = …
    simp only [integral_const_mul, integral_D_mul_D hp hq, mul_zero, zero_add, dE]
  have hr : 0 ≤ (dA w e+dB w e)*rB k/(dA w e+dB w e+rB k) := by positivity
  have e1 (x y : ℝ) : Real.exp (-rB k*(x-y)^2) = D 0 (rB k) (y-x) := by rw [D_zero]; /-> ⊢ Real.exp (-rB k * (x - y) ^ 2) = Real.exp (-rB k * (y - x) ^ 2) -/ ring_nf
  have e2 (a b c r Q x : ℝ) (v) : a*(b*(c*D v r (Q-x))) = (b*c*(-1)^v)*(a*D v r (x-Q)) := by rw [← neg_sub x, D_neg]; /-> ⊢ a * (b * (c * ((-1) ^ v * D v r (x - Q)))) = b * c * (-1) ^ v * (a * D v r (x - Q)) -/ ring
  simp only [JJ, e1, mul_assoc (den g w d _), integral_const_mul, (K hq hb _ _).2, mul_sum, e2, add_zero]
  --> ⊢ ∫ (x : ℝ), ∑ x_1 ∈ range (dI w e + dJ w e + 1), dE g w e x_1 * √(Real.pi / (dA w e + dB w e + rB k)) * (-1) ^ x_1 * (den g w d x * D x_1 ((dA w e + dB w e) * rB k / (dA w e + dB w e + rB k)) (x - dB w e * tG g / (dA w e + dB w e))) = dJJ g w d e k
  rw [integral_finsetSum _ fun _ _ => (K hp hr ..).1.const_mul _]
  --> ⊢ ∑ i ∈ range (dI w e + dJ w e + 1), ∫ (a : ℝ), dE g w e i * … * (-1) ^ i * (den g w d a * D i … (a - dB w e * tG g / (dA w e + dB w e))) = dJJ g w d e k
  simp only [integral_const_mul, (K hp hr _ _).2]
  --> ⊢ ∑ x ∈ range (dI w e + dJ w e + 1), dE g w e x * … * (-1) ^ x * ∑ u ∈ range (dI w d + dJ w d + 1), dE g w d u * (√(Real.pi / (dA w d + dB w d + (dA w e + dB w e) * rB k / (dA w e + dB w e + rB k))) * D (u + x) ((dA w d + dB w d) * … / (dA w d + dB w d + (dA w e + dB w e) * rB k / (dA w e + dB w e + rB k))) (dB w d * tG g / (dA w d + dB w d) - dB w e * tG g / (dA w e + dB w e))) = dJJ g w d e k
  simp only [gH_eq, dJJ, mul_sum, neg_one_pow_eq_ite, Nat.even_iff]
  refine sum_congr rfl fun _ _ => sum_congr rfl fun _ _ => ?_
  --> x✝² : x✝³ ∈ range (dI w e + dJ w e + 1);  x✝ : x✝¹ ∈ range (dI w d + dJ w d + 1)  ⊢ (long)
  generalize gH _ _ _ _ _ _ = o; generalize Real.exp _ = z; generalize √_ = y; generalize √_ = y'; /-> o z y y' : ℝ  ⊢ (dE g w e x✝³ * y * if x✝³ % 2 = 0 then 1 else -1) * (dE g w d x✝¹ * (y' * (o * z))) = y * y' * z * ((dE g w e x✝³ * if x✝³ % 2 = 0 then 1 else -1) * (dE g w d x✝¹ * o)) -/ ring
def ln (g a e c f : ℕ) (k : Fin 3) (x : ℝ) := line (sX (bS a)) (cen g (sC (bS a)) k) (bL a e k) x * line (sX (bS c)) (cen g (sC (bS c)) k) (bL c f k) x
lemma gtm (g a e c f x) : gt g (bS a) (bL a e) x * gt g (bS c) (bL c f) x = ∏ k, ln g a e c f k (x k) := by
  simp only [gt, gto_eq_prod, ln, prod_mul_distrib]
lemma ln_eq (E : Eri.Facts) (g) {a c e f} (ha : a < nM) (hc : c < nM) (he : e ∈ range (bN a)) (hf : f ∈ range (bN c)) (k : Fin 3) :
    ln g a e c f k = den (k/2*g) (k/2) (did a e c f k) ∧ 0 < dA (k/2) (did a e c f k) + dB (k/2) (did a e c f k) := by
  obtain ⟨p, q, r, s⟩ := E.2.1 a ha c hc e (mem_range.1 he) f (mem_range.1 hf) k k.2
  --> p : dA (↑k / 2) (did a e c f ↑k) = ↑(1 - onB a ↑k) * sX (bS a) + ↑(1 - onB c ↑k) * sX (bS c)
  --> q : dB (↑k / 2) (did a e c f ↑k) = ↑(onB a ↑k) * sX (bS a) + ↑(onB c ↑k) * sX (bS c)
  --> r : dI (↑k / 2) (did a e c f ↑k) = (1 - onB a ↑k) * bL a e ↑k + (1 - onB c ↑k) * bL c f ↑k
  --> s : dJ (↑k / 2) (did a e c f ↑k) = onB a ↑k * bL a e ↑k + onB c ↑k * bL c f ↑k
  have u := (E.1 a ha).1; have v := (E.1 c hc).1
  --> u : sC (bS a) < 2;  v : sC (bS c) < 2
  have := sX0 (bS a); have := sX0 (bS c)
  --> this✝ : 0 < sX (bS a);  this : 0 < sX (bS c)
  simp only [funext_iff, den, ln, p, q, r, s, onB]
  clear p q r s
  generalize sC (bS a) = i at *; generalize sC (bS c) = j at *
  --> i : ℕ;  u : i < 2;  j : ℕ;  v : j < 2  ⊢ (long)
  fin_cases k <;> interval_cases i <;> interval_cases j <;> refine ⟨fun x => ?_, by simp; positivity⟩ <;> simp [cen, line, add_mul, Real.exp_add, pow_add] <;> ring
lemma Sx_eq (E : Eri.Facts) (g) {a b} (ha : a < nM) (hb : b < nM) : Sx g a b = ip (X g a) (X g b) := by
  simp only [ip_eq, X, chi]
  --> ⊢ Sx g a b = ∫ (x : Space), (∑ e ∈ range (bN a), bC a e * gt g (bS a) (bL a e) x) * ∑ e ∈ range (bN b), bC b e * gt g (bS b) (bL b e) x
  rw [integral_sum_mul_sum _ _ _ _ fun _ _ _ _ => by fun_prop, Sx]
  --> ⊢ ∑ e ∈ range (bN a), ∑ f ∈ range (bN b), (bC a e * ∏ k ∈ range 3, dE (k / 2 * g) (k / 2) (did a e b f k) 0 * √(Real.pi / (dA (k / 2) (did a e b f k) + dB (k / 2) (did a e b f k)))) * bC b f = ∑ i ∈ range (bN a), ∑ j ∈ range (bN b), (bC a i * ∫ (x : Space), gt g (bS a) (bL a i) x * gt g (bS b) (bL b j) x) * bC b j
  congr! 4 with e he f hf
  --> e : ℕ;  he : e ∈ range (bN a);  f : ℕ;  hf : f ∈ range (bN b)
  --> ⊢ … = ∫ (x : Space), gt g (bS a) (bL a e) x * gt g (bS b) (bL b f) x
  simp only [gtm]; rw [integral_prod_coord, prod_range]
  --> ⊢ ∏ i, dE (↑i / 2 * g) (↑i / 2) (did a e b f ↑i) 0 * √(Real.pi / (dA (↑i / 2) (did a e b f ↑i) + dB (↑i / 2) (did a e b f ↑i))) = ∏ k, ∫ (x : ℝ), ln g a e b f k x
  refine prod_congr rfl fun k _ => ?_
  --> k : Fin 3;  x✝ : k ∈ univ
  --> ⊢ dE (↑k / 2 * g) (↑k / 2) (did a e b f ↑k) 0 * √(Real.pi / (dA (↑k / 2) (did a e b f ↑k) + dB (↑k / 2) (did a e b f ↑k))) = ∫ (x : ℝ), ln g a e b f k x
  obtain ⟨p, q⟩ := ln_eq E g ha hb he hf k
  --> p : ln g a e b f k = den (↑k / 2 * g) (↑k / 2) (did a e b f ↑k)
  --> q : 0 < dA (↑k / 2) (did a e b f ↑k) + dB (↑k / 2) (did a e b f ↑k)
  rw [p]; /-> ⊢ … = ∫ (x : ℝ), den (↑k / 2 * g) (↑k / 2) (did a e b f ↑k) x -/ exact (line_overlap q).symm
lemma SS_eq (E : Eri.Facts) (g p) {a} (ha : a < nM) : SS g a p = ip (X g a) (So g p) := by
  simp (disch := omega) only [SS, So, sum_range, Sx_eq E, map_sum, map_smul, smul_eq_mul]
lemma OO_eq (E : Eri.Facts) (g p q) : OO g p q = ip (So g p) (So g q) := by
  rw [So.eq_1 g p]; /-> ⊢ OO g p q = (ip (∑ a ∈ range nM, oCC g a p • X g a)) (So g q) -/ simp [OO, sum_range, SS_eq E]
def Ww (g a : ℕ) : TS := (1/2:ℝ) • (X g a + Ds g a)
lemma Sw_eq (E : Eri.Facts) (g) {a b} (ha : a < nM) (hb : b < nM) : Sw g a b = ip (Ww g a) (Ww g b) := by
  have e q : WS g a q = ip (X g a + Ds g a) (So g q) := by simp [WS, SS_eq E, ha, OO_eq E, Ds]
  have d a f : ∑ p ∈ range nS, oD g a p * ip f (So g p) = ip f (Ds g a) := by simp [Ds]
  simp only [Sw, e, Sx_eq E g ha hb, SS_eq E g _ hb, sum_add_distrib, d]
  --> ⊢ ((ip (X g a)) (X g b) + ((ip (X g b)) (Ds g a) + (ip (X g a + Ds g a)) (Ds g b))) / 4 = (ip (Ww g a)) (Ww g b)
  simp [Ww, ipc (X g b) (Ds g a)]; /-> ⊢ ((ip (X g a)) (X g b) + ((ip (Ds g a)) (X g b) + ((ip (X g a)) (Ds g b) + (ip (Ds g a)) (Ds g b)))) / 4 = 2⁻¹ * (2⁻¹ * (ip (X g a)) (X g b) + 2⁻¹ * (ip (X g a)) (Ds g b)) + 2⁻¹ * (2⁻¹ * (ip (Ds g a)) (X g b) + 2⁻¹ * (ip (Ds g a)) (Ds g b)) -/ ring
def RR (x : Config 2) := GS nR rC rB ‖x 0 - x 1‖
lemma tRR (h : Rad.Facts) : Tempered RR := tempGS _ (rB0 h) (by fun_prop)
def tp (a b : TS) (x : Config 2) := a.1 (x 0) * b.1 (x 1)
@[fun_prop] lemma rtp (a b) : Rapid (tp a b) := (TS.t a).rapid.pair (TS.t b).rapid
def Qq (g a b c d : ℕ) := ∫ x, RR x * (tp (X g a) (X g b) x * tp (X g c) (X g d) x)
lemma Qqc (g a b c d) : Qq g a b c d = Qq g c d a b := by simp only [Qq, mul_comm]
variable (h : Rad.Facts)
include h
lemma Qqs (g a b c d) : Qq g a b c d = Qq g b a d c := by
  have := tRR h
  --> this : Tempered RR
  rw [Qq, Qq, (integral_two_particles (by fun_prop)).1, (integral_two_particles (by fun_prop)).2]
  --> ⊢ ∫ (y : Space) (z : Space), RR ![y, z] * (tp (X g a) (X g b) ![y, z] * tp (X g c) (X g d) ![y, z]) = ∫ (z : Space) (y : Space), RR ![y, z] * (tp (X g b) (X g a) ![y, z] * tp (X g d) (X g c) ![y, z])
  congr 1 with x; congr 1 with y; simp only [RR, tp, Matrix.cons_val, norm_sub_rev y x]; /-> x y : Space  ⊢ GS nR rC rB ‖x - y‖ * (↑(X g a) x * ↑(X g b) y * (↑(X g c) x * ↑(X g d) y)) = GS nR rC rB ‖x - y‖ * (↑(X g b) y * ↑(X g a) x * (↑(X g d) y * ↑(X g c) x)) -/ ring
lemma Qq_eq (g a b c d) : Qq g a b c d = ∑ e ∈ range (bN a), ∑ f ∈ range (bN c), bC a e * bC c f * ∑ u ∈ range (bN b), ∑ v ∈ range (bN d), bC b u * bC d v * ∑ k ∈ range nR, rC k * ∏ j, JJ (rB k) (ln g a e c f j) (ln g b u d v j) := by
  let F (e f u v k) (x : Config 2) := Real.exp (-rB k*‖x 0-x 1‖^2) * ((gt g (bS a) (bL a e) (x 0) * gt g (bS c) (bL c f) (x 0)) * (gt g (bS b) (bL b u) (x 1) * gt g (bS d) (bL d v) (x 1)))
  have I e f u v (k : Fin nR) : Integrable (F e f u v k) := by
    have p : Tempered fun x : Config 2 => Real.exp (-rB k*‖x 0-x 1‖^2) := Tempered.gaussian (by fun_prop) (rB0 h k k.2)
    have q := Rapid.pair (f := fun y => gt g (bS a) (bL a e) y * gt g (bS c) (bL c f) y) (g := fun y => gt g (bS b) (bL b u) y * gt g (bS d) (bL d v) y) (by fun_prop) (by fun_prop)
    --> q : Rapid fun x => gt g (bS a) (bL a e) (x 0) * gt g (bS c) (bL c f) (x 0) * (gt g (bS b) (bL b u) (x 1) * gt g (bS d) (bL d v) (x 1))
    have z {A B : Config 2 → ℝ} (p : Tempered A) (q : Rapid B) : Integrable fun x => A x * B x := by fun_prop
    exact z p q
  have J e f u v (k : Fin nR) : ∫ x, F e f u v k x = ∏ j, JJ (rB k) (ln g a e c f j) (ln g b u d v j) := by
    rw [(integral_two_particles (I ..)).1]
    --> ⊢ ∫ (y : Space) (z : Space), F e f u v ↑k ![y, z] = ∏ j, JJ (rB ↑k) (ln g a e c f j) (ln g b u d v j)
    simp only [JJ]; rw [← integral_prod_coord]; congr 1 with x
    --> x : Space
    --> ⊢ ∫ (z : Space), F e f u v ↑k ![x, z] = ∏ k_1, ∫ (y : ℝ), ln g a e c f k_1 (x.ofLp k_1) * ln g b u d v k_1 y * Real.exp (-rB ↑k * (x.ofLp k_1 - y) ^ 2)
    rw [← integral_prod_coord]; congr 1 with y
    --> y : Space
    --> ⊢ F e f u v ↑k ![x, y] = ∏ k_1, ln g a e c f k_1 (x.ofLp k_1) * ln g b u d v k_1 (y.ofLp k_1) * Real.exp (-rB ↑k * (x.ofLp k_1 - y.ofLp k_1) ^ 2)
    simp only [F, Matrix.cons_val, gtm, exp_norm_sq, prod_mul_distrib, PiLp.sub_apply]; /-> ⊢ (∏ k_1, …) * ((∏ x_1, ln g a e c f x_1 (x.ofLp x_1)) * ∏ x, ln g b u d v x (y.ofLp x)) = ((∏ x_1, ln g a e c f x_1 (x.ofLp x_1)) * ∏ x, ln g b u d v x (y.ofLp x)) * ∏ x_1, Real.exp (-rB ↑k * (x.ofLp x_1 - y.ofLp x_1) ^ 2) -/ ring
  have e x : RR x * (tp (X g a) (X g b) x * tp (X g c) (X g d) x) = ∑ e ∈ range (bN a), ∑ f ∈ range (bN c), bC a e * bC c f * ∑ u ∈ range (bN b), ∑ v ∈ range (bN d), bC b u * bC d v * ∑ k : Fin nR, rC k * F e f u v k x := by
    trans chi g a (x 0) * (chi g c (x 0) * (chi g b (x 1) * (chi g d (x 1) * RR x)))
    --> ⊢ … = chi g a (x 0) * (chi g c (x 0) * (chi g b (x 1) * (chi g d (x 1) * RR x)))
    · simp only [tp, X]; /-> ⊢ RR x * (chi g a (x 0) * chi g b (x 1) * (chi g c (x 0) * chi g d (x 1))) = … -/ ring
    --> ⊢ chi g a (x 0) * (chi g c (x 0) * (chi g b (x 1) * (chi g d (x 1) * RR x))) = …
    simp only [chi, RR, GS, sum_range (n := nR), sum_mul]; simp only [mul_sum, F]
    iterate 5 refine sum_congr rfl fun _ _ => ?_
    --> x✝⁸ : x✝⁹ ∈ range (bN a);  x✝⁶ : x✝⁷ ∈ range (bN c);  x✝⁴ : x✝⁵ ∈ range (bN b)
    --> x✝² : x✝³ ∈ range (bN d);  x✝¹ : Fin nR;  x✝ : x✝¹ ∈ univ  ⊢ (long)
    ring
  clear_value F
  simp only [Qq, e, sum_range (n := nR)]
  --> ⊢ ∫ (x : Config 2), ∑ e ∈ range (bN a), ∑ f ∈ range (bN c), bC a e * bC c f * ∑ u ∈ range (bN b), ∑ v ∈ range (bN d), bC b u * bC d v * ∑ k, rC ↑k * F e f u v (↑k) x = ∑ x ∈ range (bN a), ∑ x_1 ∈ range (bN c), bC a x * bC c x_1 * ∑ x_2 ∈ range (bN b), ∑ x_3 ∈ range (bN d), bC b x_2 * bC d x_3 * ∑ i, rC ↑i * ∏ j, JJ (rB ↑i) (ln g a x c x_1 j) (ln g b x_2 d x_3 j)
  simp (disch := fun_prop) only [integral_finsetSum, integral_const_mul, J]
lemma Qq0 (E : Eri.Facts) (g) {a b c d} (ha : a < nM) (hb : b < nM) (hc : c < nM) (hd : d < nM) (o : (pp a+pp b+pp c+pp d)%2 = 1 ∨ (pp a/2+pp b/2+pp c/2+pp d/2)%2 = 1) : Qq g a b c d = 0 := by
  rw [Qq_eq h]
  --> ⊢ ∑ e ∈ range (bN a), ∑ f ∈ range (bN c), bC a e * bC c f * ∑ u ∈ range (bN b), ∑ v ∈ range (bN d), bC b u * bC d v * ∑ k ∈ range nR, rC k * ∏ j, JJ (rB k) (ln g a e c f j) (ln g b u d v j) = 0
  refine sum_eq_zero fun e he => sum_eq_zero fun f hf => mul_eq_zero_of_right _ <| sum_eq_zero fun u hu => sum_eq_zero fun v hv => mul_eq_zero_of_right _ <| sum_eq_zero fun k _ => mul_eq_zero_of_right _ ?_
  --> e : ℕ;  he : e ∈ range (bN a);  f : ℕ;  hf : f ∈ range (bN c);  u : ℕ;  hu : u ∈ range (bN b);  v : ℕ
  --> hv : v ∈ range (bN d);  k : ℕ;  x✝ : k ∈ range nR
  --> ⊢ ∏ j, JJ (rB k) (ln g a e c f j) (ln g b u d v j) = 0
  rw [mem_range] at he hf hu hv
  --> he : e < bN a;  hf : f < bN c;  hu : u < bN b;  hv : v < bN d
  have := (E.1 a ha).2.2 e he; have := (E.1 c hc).2.2 f hf; have := (E.1 b hb).2.2 u hu; have := (E.1 d hd).2.2 v hv
  --> this✝² : bL a e 0 % 2 = pp a % 2 ∧ bL a e 1 % 2 = pp a / 2
  --> this✝¹ : bL c f 0 % 2 = pp c % 2 ∧ bL c f 1 % 2 = pp c / 2
  --> this✝ : bL b u 0 % 2 = pp b % 2 ∧ bL b u 1 % 2 = pp b / 2
  --> this : bL d v 0 % 2 = pp d % 2 ∧ bL d v 1 % 2 = pp d / 2
  obtain ⟨j, z, o⟩ : ∃ j : Fin 3, (∀ c, cen g c j = 0) ∧ (bL a e j+bL c f j+bL b u j+bL d v j)%2 = 1 := by
    rcases o with o | o
    --> o : (pp a + pp b + pp c + pp d) % 2 = 1
    · exact ⟨0, fun _ => rfl, by simp; /-> ⊢ (bL a e 0 + bL c f 0 + bL b u 0 + bL d v 0) % 2 = 1 -/ omega⟩
    --> o : (pp a / 2 + pp b / 2 + pp c / 2 + pp d / 2) % 2 = 1
    · exact ⟨1, fun _ => rfl, by simp; /-> ⊢ (bL a e 1 + bL c f 1 + bL b u 1 + bL d v 1) % 2 = 1 -/ omega⟩
  refine prod_eq_zero (mem_univ j) (self_eq_neg.1 ?_)
  --> ⊢ JJ (rB k) (ln g a e c f j) (ln g b u d v j) = -JJ (rB k) (ln g a e c f j) (ln g b u d v j)
  unfold JJ
  --> ⊢ ∫ (x : ℝ) (y : ℝ), ln g a e c f j x * ln g b u d v j y * Real.exp (-rB k * (x - y) ^ 2) = -∫ (x : ℝ) (y : ℝ), ln g a e c f j x * ln g b u d v j y * Real.exp (-rB k * (x - y) ^ 2)
  rw [← integral_neg, ← integral_neg_eq_self]; congr 1 with x
  --> x : ℝ
  --> ⊢ ∫ (y : ℝ), ln g a e c f j (-x) * ln g b u d v j y * Real.exp (-rB k * (-x - y) ^ 2) = -∫ (y : ℝ), …
  rw [← integral_neg, ← integral_neg_eq_self]; congr 1 with y
  --> y : ℝ
  --> ⊢ ln g a e c f j (-x) * ln g b u d v j (-y) * Real.exp (-rB k * (-x - -y) ^ 2) = -(ln g a e c f j x * ln g b u d v j y * Real.exp (-rB k * (x - y) ^ 2))
  have l a i (x : ℝ) : line a 0 i (-x) = (-1)^i * line a 0 i x := by simp only [line, sub_zero, neg_sq]; rw [neg_pow]; /-> ⊢ (-1) ^ i * x ^ i * Real.exp (-a * x ^ 2) = (-1) ^ i * (x ^ i * Real.exp (-a * x ^ 2)) -/ ring
  rw [neg_eq_neg_one_mul (_ * _), ← (Nat.odd_iff.2 o).neg_one_pow, show (-x- -y)^2 = (x-y)^2 by ring]
  --> ⊢ … * Real.exp (-rB k * (x - y) ^ 2) = (-1) ^ (bL a e ↑j + bL c f ↑j + bL b u ↑j + bL d v ↑j) * …
  simp only [ln, z, l]; ring
end L
end
end

-- Module Tail
section
noncomputable section
namespace L
open QM Numerics Finset QM.Slice
def Ut (g : ℕ) (y : Space) := UU 0 (cen g 0) y + UU 1 (cen g 1) y + dlt
def Vs (y : Config 2) := 1/‖y 0 - y 1‖ - GS nV wC vA ‖y 0 - y 1‖
def QQ {N} (g : ℕ) (i : Fin N) (u : Config N → ℝ) := 0.49996 * (∫ x, gradSqOf i u x) + (∫ x, Ut g (x i) * u x^2) - ∑ p ∈ range nS, ∑ q ∈ range nS, oH g p q * rdm₁ u i (So g p).1 (So g q).1
def MM := range nM ×ˢ range nM
def AA (g a b c d : ℕ) := Qq g a b c d + 5*(oK g a c * ip (Ww g b) (Ww g d) + oK g b d * ip (Ww g a) (Ww g c))
variable (h : Rad.Facts)
include h
lemma tUt (g) : Tempered (Ut g) := by have := tUU h; unfold Ut; /-> this : ∀ (x : ℕ) (c : Space), Tempered (UU x c)  ⊢ Tempered fun y => UU 0 (cen g 0) y + UU 1 (cen g 1) y + dlt -/ fun_prop
lemma wVs : Weight Vs := by
  have : Tempered fun y : Config 2 => GS nV wC vA ‖y 0 - y 1‖ := tempGS _ (vA0 h) (by fun_prop)
  exact Weight.sub (by fun_prop (disch := decide)) (by revert this; generalize (fun y : Config 2 => GS nV wC vA ‖y 0 - y 1‖) = f; intro _; /-> f : Config 2 → ℝ;  this✝ : Tempered f  ⊢ Weight f -/ fun_prop)
lemma Hf_eq (g u) : Hf h g u u = 0.49996 * (∫ x, gradSq u.1 x) + ∫ x, Ut g x * u.1 x^2 := by
  have := tUU h; have t := TS.t u
  --> this : ∀ (x : ℕ) (c : Space), Tempered (UU x c);  t : Trial ↑u
  simp only [Hf, LinearMap.add_apply, LinearMap.smul_apply, smul_eq_mul, Kfe, form₁_self (wU h g _) t, ip_eq, ← sq, Ut, add_mul, div_mul_eq_mul_div]
  --> ⊢ alp 0 * ((∫ (x : Space), gradSq (↑u) x) / 2 + ∫ (x : Space), UU 0 (cen g 0) x * ↑u x ^ 2 / alp 0) + alp 1 * ((∫ (x : Space), gradSq (↑u) x) / 2 + ∫ (x : Space), UU 1 (cen g 1) x * ↑u x ^ 2 / alp 1) + dlt * ∫ (x : Space), ↑u x ^ 2 = … + ∫ (x : Space), UU 0 (cen g 0) x * ↑u x ^ 2 + UU 1 (cen g 1) x * ↑u x ^ 2 + dlt * ↑u x ^ 2
  simp (disch := fun_prop) only [integral_add, integral_div, integral_const_mul]
  --> ⊢ alp 0 * ((∫ (x : Space), gradSq (↑u) x) / 2 + (∫ (a : Space), UU 0 (cen g 0) a * ↑u a ^ 2) / alp 0) + alp 1 * ((∫ (x : Space), gradSq (↑u) x) / 2 + (∫ (a : Space), UU 1 (cen g 1) a * ↑u a ^ 2) / alp 1) + dlt * ∫ (x : Space), ↑u x ^ 2 = … + (((∫ (a : Space), UU 0 (cen g 0) a * ↑u a ^ 2) + ∫ (a : Space), UU 1 (cen g 1) a * ↑u a ^ 2) + dlt * ∫ (x : Space), ↑u x ^ 2)
  norm_num [alp]; /-> ⊢ 14249 / 25000 * ((∫ (x : Space), gradSq (↑u) x) / 2 + … / (14249 / 25000)) + 10749 / 25000 * ((∫ (x : Space), gradSq (↑u) x) / 2 + … / (10749 / 25000)) + dlt * ∫ (x : Space), ↑u x ^ 2 = (12499 / 25000 * ∫ (x : Space), gradSq (↑u) x) + … -/ ring
omit h in lemma iprod (i : Fin 2) (f k : Space → ℝ) : ∫ x : Config 2, f (x i) * k (x i.rev) = (∫ y, f y) * ∫ y, k y := by
  fin_cases i
  --> ⊢ ∫ (x : Config 2), f (x ((fun i => i) ⟨0, ⋯⟩)) * k (x ((fun i => i) ⟨0, ⋯⟩).rev) = …
  · simpa using integral_fintype_prod_volume_eq_prod ![f,k]
  --> ⊢ ∫ (x : Config 2), f (x ((fun i => i) ⟨1, ⋯⟩)) * k (x ((fun i => i) ⟨1, ⋯⟩).rev) = …
  · simpa [mul_comm] using integral_fintype_prod_volume_eq_prod ![k,f]
lemma tail (H : One.Facts) {g} (hg : g < nG) {u : Config 2 → ℝ} (hu : Test u) (i : Fin 2) (w : ℕ → TS) :
    2 * ∑ a ∈ range nM, (∫ x, (X g a - Ds g a).1 (x i) * (w a).1 (x i.rev) * u x) - ∑ a ∈ range nM, ∑ b ∈ range nM, oK g a b * ip (w a) (w b) ≤ QQ g i u := by
  have tu := tUt h g
  --> tu : Tempered (Ut g)
  have ne : i.rev ≠ i := by fin_cases i <;> decide
  have P {f k : Space → ℝ} (hf : Rapid f) (hk : Rapid k) : Rapid fun x : Config 2 => f (x i) * k (x i.rev) := by
    fin_cases i
    --> ne : ((fun i => i) ⟨0, ⋯⟩).rev ≠ (fun i => i) ⟨0, ⋯⟩
    --> ⊢ Rapid fun x => f (x ((fun i => i) ⟨0, ⋯⟩)) * k (x ((fun i => i) ⟨0, ⋯⟩).rev)
    · exact hf.pair hk
    --> ne : ((fun i => i) ⟨1, ⋯⟩).rev ≠ (fun i => i) ⟨1, ⋯⟩
    --> ⊢ Rapid fun x => f (x ((fun i => i) ⟨1, ⋯⟩)) * k (x ((fun i => i) ⟨1, ⋯⟩).rev)
    · simpa [mul_comm] using hk.pair hf
  have F1 (f k : TS) := (Slice.one i).fubini (G := fun x => f.1 (x i) * k.1 (x i.rev) * u x) ((fun (A : Config 2 → ℝ) (_ : Rapid A) => (by fun_prop : Integrable fun x => A x * u x)) _ (P (TS.t f).rapid (TS.t k).rapid))
  --> F1 : ∀ (f k : ↥TS), Integrable (fun x => ∫ (y : Space), ↑f ((Slice.one i).put x y i) * ↑k ((Slice.one i).put x y i.rev) * u ((Slice.one i).put x y)) (Slice.one i).rest ∧ ∫ (x : Config 2), ∫ (y : Space), ↑f ((Slice.one i).put x y i) * ↑k ((Slice.one i).put x y i.rev) * u ((Slice.one i).put x y) ∂(Slice.one i).rest = ∫ (x : Config 2), ↑f (x i) * ↑k (x i.rev) * u x
  obtain ⟨r, r1, r2⟩ : ∃ r : Space → ℝ, Rapid r ∧ ∫ y, r y = 1 := by
    let b : ContDiffBump (0 : Space) := default
    exact ⟨b.normed volume, Test.rapid ⟨b.contDiff_normed, b.hasCompactSupport_normed⟩, b.integral_normed⟩
  have F2 (f k : TS) := (Slice.one i).fubini (P r1 (k := fun y => f.1 y * k.1 y) (by fun_prop)).integrable
  --> F2 : ∀ (f k : ↥TS), Integrable (fun x => ∫ (y : Space), r ((Slice.one i).put x y i) * (↑f ((Slice.one i).put x y i.rev) * ↑k ((Slice.one i).put x y i.rev))) (Slice.one i).rest ∧ ∫ (x : Config 2), ∫ (y : Space), r ((Slice.one i).put x y i) * (↑f ((Slice.one i).put x y i.rev) * ↑k ((Slice.one i).put x y i.rev)) ∂(Slice.one i).rest = ∫ (x : Config 2), r (x i) * (↑f (x i.rev) * ↑k (x i.rev))
  have F2' (f k : TS) : Integrable (fun x : Config 2 => f.1 (x i.rev) * k.1 (x i.rev)) (Slice.one i).rest ∧ ∫ x, f.1 (x i.rev) * k.1 (x i.rev) ∂(Slice.one i).rest = ip f k := by
    have := F2 f k
    --> this : Integrable (fun x => ∫ (y : Space), r ((Slice.one i).put x y i) * (↑f ((Slice.one i).put x y i.rev) * ↑k ((Slice.one i).put x y i.rev))) (Slice.one i).rest ∧ ∫ (x : Config 2), ∫ (y : Space), r ((Slice.one i).put x y i) * (↑f ((Slice.one i).put x y i.rev) * ↑k ((Slice.one i).put x y i.rev)) ∂(Slice.one i).rest = ∫ (x : Config 2), r (x i) * (↑f (x i.rev) * ↑k (x i.rev))
    rw [iprod i r fun y => f.1 y * k.1 y] at this
    --> this : … ∧ … = (∫ (y : Space), r y) * ∫ (y : Space), ↑f y * ↑k y
    simpa [ne, integral_mul_const, r2, ip_eq] using this
  have Lq := (((lifts_gradSq hu i (Weight.const 1)).const_mul 0.49996).add (lifts_mean (Slice.one i) hu.rapid (v := Ut g) (by fun_prop))).sub
    (Lifts.sum (range nS) fun p _ => Lifts.sum (range nS) fun q _ => (lifts_overlaps (Slice.one i) hu.rapid (f := (So g p).1) (g := (So g q).1) (by fun_prop) (by fun_prop)).const_mul (oH g p q))
  have I1 := (integrable_finsetSum (range nM) fun a _ => (F1 (X g a - Ds g a) (w a)).1).const_mul 2
  --> I1 : Integrable (fun x => 2 * ∑ i_1 ∈ range nM, ∫ (y : Space), ↑(X g i_1 - Ds g i_1) ((Slice.one i).put x y i) * ↑(w i_1) ((Slice.one i).put x y i.rev) * u ((Slice.one i).put x y)) (Slice.one i).rest
  have I3 a := integrable_finsetSum (range nM) fun b _ => (F2' (w a) (w b)).1.const_mul (oK g a b)
  --> I3 : ∀ (a : ℕ), Integrable (fun a_1 => ∑ i_1 ∈ range nM, oK g a i_1 * (↑(w a) (a_1 i.rev) * ↑(w i_1) (a_1 i.rev))) (Slice.one i).rest
  have I2 := integrable_finsetSum (range nM) fun a _ => I3 a
  --> I2 : Integrable (fun a => ∑ i_1 ∈ range nM, ∑ i_2 ∈ range nM, oK g i_1 i_2 * (↑(w i_1) (a i.rev) * ↑(w i_2) (a i.rev))) (Slice.one i).rest
  have := integral_mono (I1.sub I2) Lq.1 fun x => by
    --> x : Config 2  ⊢ (long)
    have s := stage2 h g H hg (fun a => (w a).1 (x i.rev)) ⟨_, ((Slice.one i).test hu x).trial⟩
    --> s : (2 * ∑ a ∈ range nM, ↑(w a) (x i.rev) * (ip (X g a - Ds g a)) ⟨fun y => u ((Slice.one i).put x y), ⋯⟩ - quad nM (oK g) fun a => ↑(w a) (x i.rev)) ≤ ((Hf h g) ⟨fun y => u ((Slice.one i).put x y), ⋯⟩) ⟨fun y => u ((Slice.one i).put x y), ⋯⟩ - quad nS (oH g) fun p => (ip (So g p)) ⟨fun y => u ((Slice.one i).put x y), ⋯⟩
    --> ⊢ (long)
    rw [Hf_eq] at s
    --> s : … ≤ ((0.49996 * ∫ (x_1 : Space), gradSq (↑…) x_1) + ∫ (x_1 : Space), Ut g x_1 * ↑… x_1 ^ 2) - …
    --> ⊢ (long)
    refine le_of_eq_of_le ?_ (s.trans_eq ?_)
    --> ⊢ ((fun x => 2 * ∑ i_1 ∈ range nM, ∫ (y : Space), ↑(X g i_1 - Ds g i_1) ((Slice.one i).put x y i) * ↑(w i_1) ((Slice.one i).put x y i.rev) * u ((Slice.one i).put x y)) - fun a => ∑ i_1 ∈ range nM, ∑ i_2 ∈ range nM, oK g i_1 i_2 * (↑(w i_1) (a i.rev) * ↑(w i_2) (a i.rev))) x = 2 * ∑ a ∈ range nM, ↑(w a) (x i.rev) * (ip (X g a - Ds g a)) ⟨fun y => u ((Slice.one i).put x y), ⋯⟩ - quad nM (oK g) fun a => ↑(w a) (x i.rev)
    · simp only [Pi.sub_apply, quad, ip_eq, ← integral_const_mul]
      --> ⊢ (2 * …) - ∑ i_1 ∈ range nM, ∑ i_2 ∈ range nM, oK g i_1 i_2 * (↑(w i_1) (x i.rev) * ↑(w i_2) (x i.rev)) = (2 * ∑ x_1 ∈ range nM, ∫ (a : Space), ↑(w x_1) (x i.rev) * (↑(X g x_1 - Ds g x_1) a * u ((Slice.one i).put x a))) - ∑ x_1 ∈ range nM, ∑ x_2 ∈ range nM, ↑(w x_1) (x i.rev) * oK g x_1 x_2 * ↑(w x_2) (x i.rev)
      refine congrArg₂ _ (congrArg _ (sum_congr rfl fun _ _ => ?_)) (sum_congr rfl fun _ _ => sum_congr rfl fun _ _ => by ring)
      --> x✝ : x✝¹ ∈ range nM
      --> ⊢ ∫ (y : Space), ↑(X g x✝¹ - Ds g x✝¹) ((Slice.one i).put x y i) * ↑(w x✝¹) ((Slice.one i).put x y i.rev) * u ((Slice.one i).put x y) = ∫ (a : Space), ↑(w x✝¹) (x i.rev) * (↑(X g x✝¹ - Ds g x✝¹) a * u ((Slice.one i).put x a))
      congr 1 with y; simp [ne]; /-> y : Space  ⊢ (↑(X g x✝¹) y - ↑(Ds g x✝¹) y) * ↑(w x✝¹) (x i.rev) * u (Function.update x i y) = ↑(w x✝¹) (x i.rev) * ((↑(X g x✝¹) y - ↑(Ds g x✝¹) y) * u (Function.update x i y)) -/ ring
    · simp only [quad, ip_eq, one_mul]
      exact congrArg _ (sum_congr rfl fun _ _ => sum_congr rfl fun _ _ => by ring)
  rw [Lq.2, integral_sub' I1 I2, integral_const_mul, integral_finsetSum _ fun _ _ => (F1 _ _).1, integral_finsetSum _ fun _ _ => I3 _] at this
  simp only [(F1 _ _).2, integral_finsetSum _ fun b _ => (F2' _ (w b)).1.const_mul (oK g _ b), integral_const_mul, (F2' _ _).2] at this
  --> this : (2 * ∑ x ∈ range nM, ∫ (x_1 : Config 2), ↑(X g x - Ds g x) (x_1 i) * ↑(w x) (x_1 i.rev) * u x_1) - ∑ x ∈ range nM, ∑ x_1 ∈ range nM, oK g x x_1 * (ip (w x)) (w x_1) ≤ (0.49996 * (1 * ∫ (a : Config 2), gradSqOf i u a) + ∫ (x : Config 2), Ut g ((Slice.one i).get x) * u x ^ 2) - ∑ a ∈ range nS, ∑ a_1 ∈ range nS, oH g a a_1 * (Slice.one i).rdm u ↑(So g a) ↑(So g a_1)
  refine this.trans_eq ?_
  --> ⊢ (0.49996 * (1 * ∫ (a : Config 2), gradSqOf i u a) + ∫ (x : Config 2), Ut g ((Slice.one i).get x) * u x ^ 2) - ∑ a ∈ range nS, ∑ a_1 ∈ range nS, oH g a a_1 * (Slice.one i).rdm u ↑(So g a) ↑(So g a_1) = QQ g i u
  simp [QQ]
def Ov {u : Config 2 → ℝ} (hu : Test u) : TS →ₗ[ℝ] TS →ₗ[ℝ] ℝ := LinearMap.mk₂ ℝ (fun a b => ∫ x, tp a b x * u x)
  (fun a b c => by rw [← integral_add (by fun_prop) (by fun_prop)]; /-> ⊢ ∫ (x : Config 2), tp (a + b) c x * u x = ∫ (a_1 : Config 2), tp a c a_1 * u a_1 + tp b c a_1 * u a_1 -/ simp [tp, add_mul])
  (fun a b c => by rw [← integral_smul]; /-> ⊢ ∫ (x : Config 2), tp (a • b) c x * u x = ∫ (a_1 : Config 2), a • (tp b c a_1 * u a_1) -/ simp [tp, mul_assoc])
  (fun a b c => by rw [← integral_add (by fun_prop) (by fun_prop)]; /-> ⊢ ∫ (x : Config 2), tp a (b + c) x * u x = ∫ (a_1 : Config 2), tp a b a_1 * u a_1 + tp a c a_1 * u a_1 -/ simp [tp, add_mul, mul_add])
  (fun a b c => by rw [← integral_smul]; /-> ⊢ ∫ (x : Config 2), tp b (a • c) x * u x = ∫ (a_1 : Config 2), a • (tp b c a_1 * u a_1) -/ simp [tp, mul_assoc, mul_left_comm])
lemma bazley (H : One.Facts) {g} (hg : g < nG) {u : Config 2 → ℝ} (hu : Test u) (c : ℕ × ℕ → ℝ) :
    2 * ∑ i ∈ MM, c i * Ov hu (Ds g i.1) (Ds g i.2) - ∑ i ∈ MM, ∑ j ∈ MM, c i * AA g i.1 i.2 j.1 j.2 * c j ≤ (∫ x, Vs x * u x^2) + (QQ g 0 u + QQ g 1 u)/5 := by
  have tr := tRR h; have wv := wVs h
  --> tr : Tempered RR;  wv : Weight Vs
  have b0 : 2 * ∑ i ∈ MM, c i * Ov hu (X g i.1) (X g i.2) - ∑ i ∈ MM, ∑ j ∈ MM, c i * Qq g i.1 i.2 j.1 j.2 * c j ≤ ∫ x, Vs x * u x^2 := by
    have := integral_mono_ae (μ := volume) (f := fun x => 2 * ∑ i ∈ MM, c i * (tp (X g i.1) (X g i.2) x * u x) - ∑ i ∈ MM, ∑ j ∈ MM, c i * (RR x * (tp (X g i.1) (X g i.2) x * tp (X g j.1) (X g j.2) x)) * c j) (g := fun x => Vs x * u x^2) (by fun_prop) (by fun_prop) (by
      --> ⊢ (fun x => 2 * ∑ i ∈ MM, c i * (tp (X g i.1) (X g i.2) x * u x) - ∑ i ∈ MM, ∑ j ∈ MM, c i * (RR x * (tp (X g i.1) (X g i.2) x * tp (X g j.1) (X g j.2) x)) * c j) ≤ᵐ[volume] fun x => Vs x * u x ^ 2
      filter_upwards [ae_distinct] with x hx
      --> x : Config 2;  hx : ∀ (i j : Fin 2), i ≠ j → x i ≠ x j  ⊢ … ≤ Vs x * u x ^ 2
      refine le_of_eq_of_le ?_ (Rb h (norm_pos_iff.2 (sub_ne_zero.2 (hx 0 1 (by decide)))) (∑ i ∈ MM, c i * tp (X g i.1) (X g i.2) x) (u x))
      --> ⊢ … = 2 * ((∑ i ∈ MM, c i * tp (X g i.1) (X g i.2) x) * u x) - GS nR rC rB ‖x 0 - x 1‖ * ((∑ i ∈ MM, c i * tp (X g i.1) (X g i.2) x) * ∑ i ∈ MM, c i * tp (X g i.1) (X g i.2) x)
      rw [sum_mul_sum]; simp only [sum_mul, mul_sum, RR]; congr 1
      --> ⊢ ∑ i ∈ MM, 2 * (c i * (tp (X g i.1) (X g i.2) x * u x)) = ∑ i ∈ MM, 2 * (c i * tp (X g i.1) (X g i.2) x * u x)
      · exact sum_congr rfl fun _ _ => by ring
      --> ⊢ ∑ i ∈ MM, ∑ j ∈ MM, c i * (GS nR rC rB ‖x 0 - x 1‖ * …) * c j = ∑ x_1 ∈ MM, ∑ i ∈ MM, GS nR rC rB ‖x 0 - x 1‖ * (c x_1 * tp (X g x_1.1) (X g x_1.2) x * (c i * tp (X g i.1) (X g i.2) x))
      · exact sum_congr rfl fun _ _ => sum_congr rfl fun _ _ => by ring)
    --> this : ∫ (x : Config 2), 2 * ∑ i ∈ MM, c i * (tp (X g i.1) (X g i.2) x * u x) - ∑ i ∈ MM, ∑ j ∈ MM, c i * (RR x * (tp (X g i.1) (X g i.2) x * tp (X g j.1) (X g j.2) x)) * c j ≤ ∫ (x : Config 2), Vs x * u x ^ 2
    simp (disch := fun_prop) only [integral_sub, integral_const_mul, integral_mul_const, integral_finsetSum] at this
    --> this : (2 * ∑ x ∈ MM, c x * ∫ (a : Config 2), tp (X g x.1) (X g x.2) a * u a) - ∑ x ∈ MM, ∑ x_1 ∈ MM, (c x * ∫ (a : Config 2), RR a * (tp (X g x.1) (X g x.2) a * tp (X g x_1.1) (X g x_1.2) a)) * c x_1 ≤ ∫ (x : Config 2), Vs x * u x ^ 2
    exact this
  have t (i : Fin 2) (O : TS →ₗ[ℝ] TS →ₗ[ℝ] ℝ) (e : ∀ a b : TS, ∫ x, a.1 (x i) * b.1 (x i.rev) * u x = O a b) (c : ℕ × ℕ → ℝ) :
      -10 * ∑ i ∈ MM, c i * O (X g i.1 - Ds g i.1) (Ww g i.2) - 25 * ∑ i ∈ MM, ∑ j ∈ MM, c i * (oK g i.1 j.1 * ip (Ww g i.2) (Ww g j.2)) * c j ≤ QQ g i u := by
    refine le_of_eq_of_le ?_ (tail h H hg hu i fun a => ∑ b ∈ range nM, (-5*c (a,b)) • Ww g b)
    --> ⊢ … = (2 * ∑ a ∈ range nM, ∫ (x : Config 2), ↑(X g a - Ds g a) (x i) * ↑(∑ b ∈ range nM, (-5 * c (a, b)) • Ww g b) (x i.rev) * u x) - ∑ a ∈ range nM, ∑ b ∈ range nM, oK g a b * (ip (∑ b ∈ range nM, (-5 * c (a, b)) • Ww g b)) (∑ b_1 ∈ range nM, (-5 * c (b, b_1)) • Ww g b_1)
    simp only [e, LinearMap.map_sum₂, LinearMap.map_smul₂]
    --> ⊢ … = 2 * ∑ x ∈ range nM, (O (X g x - Ds g x)) (∑ b ∈ range nM, (-5 * c (x, b)) • Ww g b) - ∑ x ∈ range nM, ∑ x_1 ∈ range nM, oK g x x_1 * ∑ x_2 ∈ range nM, (-5 * c (x, x_2)) • (ip (Ww g x_2)) (∑ b ∈ range nM, (-5 * c (x_1, b)) • Ww g b)
    simp only [map_sum, map_smul, smul_eq_mul, MM, sum_product, mul_sum]
    congr 1
    --> ⊢ ∑ x ∈ range nM, ∑ i ∈ range nM, -10 * (c (x, i) * (O (X g x - Ds g x)) (Ww g i)) = ∑ x ∈ range nM, ∑ i ∈ range nM, 2 * (-5 * c (x, i) * (O (X g x - Ds g x)) (Ww g i))
    · exact sum_congr rfl fun _ _ => sum_congr rfl fun _ _ => by ring
    --> ⊢ ∑ x ∈ range nM, ∑ x_1 ∈ range nM, ∑ x_2 ∈ range nM, ∑ i ∈ range nM, 25 * (c (x, x_1) * (oK g x x_2 * (ip (Ww g x_1)) (Ww g i)) * c (x_2, i)) = ∑ x ∈ range nM, ∑ x_1 ∈ range nM, ∑ x_2 ∈ range nM, ∑ i ∈ range nM, oK g x x_1 * (-5 * c (x, x_2) * (-5 * c (x_1, i) * (ip (Ww g x_2)) (Ww g i)))
    · refine sum_congr rfl fun _ _ => ?_
      --> x✝ : x✝¹ ∈ range nM
      --> ⊢ ∑ x ∈ range nM, ∑ x_1 ∈ range nM, ∑ i ∈ range nM, 25 * (c (x✝¹, x) * (oK g x✝¹ x_1 * (ip (Ww g x)) (Ww g i)) * c (x_1, i)) = ∑ x ∈ range nM, ∑ x_1 ∈ range nM, ∑ i ∈ range nM, oK g x✝¹ x * (-5 * c (x✝¹, x_1) * (-5 * c (x, i) * (ip (Ww g x_1)) (Ww g i)))
      rw [sum_comm]; /-> ⊢ ∑ y ∈ range nM, ∑ x ∈ range nM, ∑ i ∈ range nM, 25 * (c (x✝¹, x) * (oK g x✝¹ y * (ip (Ww g x)) (Ww g i)) * c (y, i)) = … -/ exact sum_congr rfl fun _ _ => sum_congr rfl fun _ _ => sum_congr rfl fun _ _ => by ring
  have t0 := t 0 (Ov hu) (fun _ _ => rfl) c
  --> t0 : -10 * ∑ i ∈ MM, c i * ((Ov hu) (X g i.1 - Ds g i.1)) (Ww g i.2) - 25 * ∑ i ∈ MM, ∑ j ∈ MM, c i * (oK g i.1 j.1 * (ip (Ww g i.2)) (Ww g j.2)) * c j ≤ QQ g 0 u
  have t1 := t 1 (Ov hu).flip (fun a b => by simp [Ov, tp, mul_comm]) fun i => c i.swap
  --> t1 : -10 * ∑ i ∈ MM, c i.swap * ((Ov hu).flip (X g i.1 - Ds g i.1)) (Ww g i.2) - 25 * ∑ i ∈ MM, ∑ j ∈ MM, c i.swap * (oK g i.1 j.1 * (ip (Ww g i.2)) (Ww g j.2)) * c j.swap ≤ QQ g 1 u
  have sw (f : ℕ × ℕ → ℝ) : ∑ i ∈ MM, f i = ∑ i ∈ MM, f i.swap := by rw [MM, sum_product, sum_product, sum_comm]; /-> ⊢ ∑ y ∈ range nM, ∑ x ∈ range nM, f (x, y) = ∑ x ∈ range nM, ∑ y ∈ range nM, f (x, y).swap -/ rfl
  rw [sw, sw fun i => ∑ j ∈ MM, _] at t1
  --> t1 : -10 * ∑ i ∈ MM, c i.swap.swap * ((Ov hu).flip (X g i.swap.1 - Ds g i.swap.1)) (Ww g i.swap.2) - 25 * ∑ i ∈ MM, ∑ j ∈ MM, c i.swap.swap * (oK g i.swap.1 j.1 * (ip (Ww g i.swap.2)) (Ww g j.2)) * c j.swap ≤ QQ g 1 u
  conv at t1 => enter [1, 2, 2, 2, i]; rw [sw]
  --> t1 : … - 25 * ∑ i ∈ MM, ∑ i_1 ∈ MM, c i.swap.swap * (oK g i.swap.1 i_1.swap.1 * (ip (Ww g i.swap.2)) (Ww g i_1.swap.2)) * c i_1.swap.swap ≤ QQ g 1 u
  simp only [Prod.swap_swap, Prod.fst_swap, Prod.snd_swap, LinearMap.flip_apply] at t1
  --> t1 : -10 * ∑ i ∈ MM, c i * ((Ov hu) (Ww g i.1)) (X g i.2 - Ds g i.2) - 25 * ∑ x ∈ MM, ∑ x_1 ∈ MM, c x * (oK g x.2 x_1.2 * (ip (Ww g x.1)) (Ww g x_1.1)) * c x_1 ≤ QQ g 1 u
  have e1 a b : Ov hu (Ds g a) (Ds g b) = Ov hu (X g a) (X g b) - Ov hu (X g a - Ds g a) (Ww g b) - Ov hu (Ww g a) (X g b - Ds g b) := by simp [Ww]; /-> ⊢ ((Ov hu) (Ds g a)) (Ds g b) = ((Ov hu) (X g a)) (X g b) - (2⁻¹ * ((Ov hu) (X g a)) (X g b) + 2⁻¹ * ((Ov hu) (X g a)) (Ds g b) - (2⁻¹ * ((Ov hu) (Ds g a)) (X g b) + 2⁻¹ * ((Ov hu) (Ds g a)) (Ds g b))) - (2⁻¹ * (((Ov hu) (X g a)) (X g b) - ((Ov hu) (X g a)) (Ds g b)) + 2⁻¹ * (((Ov hu) (Ds g a)) (X g b) - ((Ov hu) (Ds g a)) (Ds g b))) -/ ring
  have e2 (a b c d e : ℝ) : a*(b+5*(c+d))*e = a*b*e+5*(a*c*e)+5*(a*d*e) := by ring
  simp only [e1, AA, e2, mul_sub, sum_sub_distrib, sum_add_distrib, ← mul_sum]
  linarith
end L
end
end

-- Module Two
def Two.Facts : Prop :=
  (∀ «g» : ℕ, «g» < Numerics.«nG» → (∀ «a» : ℕ, «a» < (Numerics.«nM») → (∀ «b» : ℕ, «b» < (Numerics.«nM») → (((Numerics.«pp» «a») = (Numerics.«pp» «b»)) ∨ (((Numerics.«oK» «g» «a» «b») = (0 : ℝ)) ∧ ((Numerics.«Sw» «g» «a» «b») = (0 : ℝ))))))) ∧
  (∀ «g» : ℕ, «g» < … (the rest restates the numerics in Lean)
section
noncomputable section
namespace L
open QM Numerics Finset
abbrev PV := ℕ × ℕ → ℝ
def lin (f : ℕ → ℕ → ℝ) : PV →ₗ[ℝ] ℝ := ∑ i ∈ MM, f i.1 i.2 • LinearMap.proj i
def BA (g : ℕ) : PV →ₗ[ℝ] PV →ₗ[ℝ] ℝ := ∑ i ∈ MM, (LinearMap.proj i : PV →ₗ[ℝ] ℝ).smulRight (lin (AA g i.1 i.2))
def sg1 (a b : ℕ) : PV := Pi.single (a,b) 1
lemma lin1 (f) {a b} (ha : a < nM) (hb : b < nM) : lin f (sg1 a b) = f a b := by simp [lin, sg1, Pi.single_apply, MM, ha, hb]
lemma BA1 (g) {a b} (ha : a < nM) (hb : b < nM) : BA g (sg1 a b) = lin (AA g a b) := by simp [BA, sg1, Pi.single_apply, MM, ha, hb]
def Pe (g z h i : ℕ) : PV := sg1 (eA g z h i) (eB g z h i) + sgn h • sg1 (eB g z h i) (eA g z h i)
def Gv (g z h k : ℕ) : PV := ∑ e ∈ range (fN g z h k), fX g z h k e • Pe g z h (fI g z h k e)
def Gl (g z h l : ℕ) : PV := ∑ k ∈ range (fK g z h), fL g z h l k • Gv g z h k
lemma bs2 (B : PV →ₗ[ℝ] PV →ₗ[ℝ] ℝ) {n m} {x y : ℕ → ℝ} {a b : ℕ → PV} (A : ℕ → ℕ → ℝ) (e : ∀ i < n, ∀ j < m, A i j = B (a i) (b j)) : ∑ i ∈ range n, x i * ∑ j ∈ range m, y j * A i j = B (∑ i ∈ range n, x i • a i) (∑ j ∈ range m, y j • b j) := by
  rw [LinearMap.map_sum₂]; /-> ⊢ ∑ i ∈ range n, x i * ∑ j ∈ range m, y j * A i j = ∑ i ∈ range n, (B (x i • a i)) (∑ j ∈ range m, y j • b j) -/ simp [sum_range, e, mul_sum, mul_left_comm]
lemma bs0 (B : PV →ₗ[ℝ] PV →ₗ[ℝ] ℝ) {n m} {x y : ℕ → ℝ} {a b : ℕ → PV} (e : ∀ i < n, ∀ j < m, 0 = B (a i) (b j)) : 0 = B (∑ i ∈ range n, x i • a i) (∑ j ∈ range m, y j • b j) := by
  rw [← bs2 B _ e]; /-> ⊢ 0 = ∑ i ∈ range n, x i * ∑ j ∈ range m, y j * 0 -/ simp
lemma pxc (a b) : px a b = px b a := by simp only [px, add_comm]
lemma pxo {a b c d} (h : px a b ≠ px c d) : (a+b+c+d)%2 = 1 ∨ (a/2+b/2+c/2+d/2)%2 = 1 := by
  have k (a b c d : ℕ) (h : ¬(a+b+c+d)%2 = 1) : (a+b)%2 = (c+d)%2 := by
    rw [add_assoc (a+b)] at h; generalize a+b = x at *; generalize c+d = y at *; /-> x y : ℕ;  h : ¬(x + y) % 2 = 1  ⊢ x % 2 = y % 2 -/ omega
  by_contra n; rw [not_or] at n
  --> n : ¬(a + b + c + d) % 2 = 1 ∧ ¬(a / 2 + b / 2 + c / 2 + d / 2) % 2 = 1  ⊢ False
  exact h (by rw [px, px, k _ _ _ _ n.1, k _ _ _ _ n.2])
lemma px4 (a b) : px a b < 4 := by
  unfold px; generalize a+b = x; generalize a/2+b/2 = y; omega
lemma AAc (g a b c d) : AA g a b c d = AA g c d a b := by
  simp only [AA, Qqc g a b, oK, min_comm, max_comm, ipc (Ww g b) (Ww g d), ipc (Ww g a) (Ww g c)]
variable (R : Rad.Facts) (E : Eri.Facts) (T : Two.Facts) {g : ℕ} (hg : g < nG)
include R E T hg
lemma BPe {z h z' h' i j} (hz : z < 4) (hh : h < 2) (hz' : z' < 4) (hh' : h' < 2) (hi : i < eN g z h) (hj : j < eN g z' h') :
    BA g (Pe g z h i) (Pe g z' h' j) = if z = z' ∧ h = h' then 2*(AA g (eA g z h i) (eB g z h i) (eA g z' h' j) (eB g z' h' j) + sgn h * AA g (eA g z h i) (eB g z h i) (eB g z' h' j) (eA g z' h' j)) else 0 := by
  obtain ⟨ha, hb, p⟩ := (T.2.2.1 g hg z hz h hh).1 i hi
  --> ha : eA g z h i < nM;  hb : eB g z h i < nM;  p : px (pp (eA g z h i)) (pp (eB g z h i)) = z
  obtain ⟨hc, hd, q⟩ := (T.2.2.1 g hg z' hz' h' hh').1 j hj
  --> hc : eA g z' h' j < nM;  hd : eB g z' h' j < nM;  q : px (pp (eA g z' h' j)) (pp (eB g z' h' j)) = z'
  unfold Pe
  --> ⊢ ((BA g) (sg1 (eA g z h i) (eB g z h i) + sgn h • sg1 (eB g z h i) (eA g z h i))) (sg1 (eA g z' h' j) (eB g z' h' j) + sgn h' • sg1 (eB g z' h' j) (eA g z' h' j)) = …
  generalize eA g z h i = a at *; generalize eB g z h i = b at *; generalize eA g z' h' j = c at *; generalize eB g z' h' j = d at *
  --> a : ℕ;  ha : a < nM;  b : ℕ;  hb : b < nM;  p : px (pp a) (pp b) = z;  c : ℕ;  hc : c < nM;  d : ℕ
  --> hd : d < nM;  q : px (pp c) (pp d) = z'
  --> ⊢ ((BA g) (sg1 a b + sgn h • sg1 b a)) (sg1 c d + sgn h' • sg1 d c) = if z = z' ∧ h = h' then 2 * (AA g a b c d + sgn h * AA g a b d c) else 0
  have s c d : AA g b a d c = AA g a b c d := by unfold AA; rw [Qqs R]; /-> ⊢ Qq g a b c d + 5 * (oK g b d * (ip (Ww g a)) (Ww g c) + oK g a c * (ip (Ww g b)) (Ww g d)) = Qq g a b c d + 5 * (oK g a c * (ip (Ww g b)) (Ww g d) + oK g b d * (ip (Ww g a)) (Ww g c)) -/ ring
  simp only [map_add, map_smul, LinearMap.add_apply, LinearMap.smul_apply, BA1, lin1, ha, hb, hc, hd, s, smul_eq_mul]
  --> ⊢ AA g a b c d + sgn h * AA g a b d c + sgn h' * (AA g a b d c + sgn h * AA g a b c d) = …
  by_cases e : z = z'
  --> e : z = z'
  · interval_cases h <;> interval_cases h' <;> simp [e, sgn] <;> ring
  --> e : ¬z = z'
  have Z {c d} (hc : c < nM) (hd : d < nM) (q : px (pp c) (pp d) = z') : AA g a b c d = 0 := by
    rw [AA, Qq0 R E g ha hb hc hd (pxo (by rwa [p, q])), ← Sw_eq E g hb hd, ← Sw_eq E g ha hc]
    --> ⊢ 0 + 5 * (oK g a c * Sw g b d + oK g b d * Sw g a c) = 0
    rcases T.1 g hg a ha c hc with u | u
    --> u : pp a = pp c
    · rcases T.1 g hg b hb d hd with v | v
      --> v : pp b = pp d
      · rw [u, v] at p; /-> p : px (pp c) (pp d) = z -/ omega
      --> v : oK g b d = 0 ∧ Sw g b d = 0
      · simp [v]
    --> u : oK g a c = 0 ∧ Sw g a c = 0
    · simp [u]
  simp [e, Z hc hd q, Z hd hc ((pxc _ _).trans q)]
lemma two_ok {z h} (hz : z < 4) (hh : h < 2) : psd (fK g z h) fun k l => (if k = l then 1 else 0) - BA g (Gl g z h k) (Gl g z h l) := by
  have o : two g = 1 := by
    have := T.2.2.2.1 (g/4) (by unfold nG at hg; omega) (g%4) (by omega)
    --> this : nG ≤ 4 * (g / 4) + g % 4 ∨ two (4 * (g / 4) + g % 4) = 1
    rw [Nat.div_add_mod] at this; /-> this : nG ≤ g ∨ two g = 1 -/ omega
  unfold Numerics.two at o
  extract_lets TZ K3 A00 A0 AX blk at o
  --> TZ : ℕ → ℕ → ℕ → ℝ;  K3 : ℕ → ℕ → ℕ → ℕ → ℕ → ℕ → ℝ;  A00 A0 : ℕ → ℕ → ℕ → ℕ → ℝ
  --> AX : ℕ → ℕ → ℕ → ℕ → ℕ → ℝ;  blk : ℕ → ℕ → ℕ
  --> o : (if ∀ z < 4, ∀ h < 2, blk z h = 1 then 1 else 0) = 1
  have o := not_not.1 ((ite_eq_left_iff.1 o).mt zero_ne_one) z hz h hh
  --> o : blk z h = 1
  have eK a b c d e f : K3 a b c d e f = ∑ k ∈ range nR, dJJ 0 0 a b k * dJJ 0 0 c d k * (rC k * dJJ g 1 e f k) := by
    simp only [K3]; split_ifs with p
    --> p : dM 0 a b = 1 ∧ dM 0 c d = 1 ∧ dM (1 + g) e f = 1
    --> ⊢ ∑ k ∈ range nR, TX a b k * TX c d k * TZ e f k = …
    · simp [TX, TZ, p]
    --> p : ¬(dM 0 a b = 1 ∧ dM 0 c d = 1 ∧ dM (1 + g) e f = 1)
    --> ⊢ … = ∑ k ∈ range nR, dJJ 0 0 a b k * dJJ 0 0 c d k * (rC k * dJJ g 1 e f k)
    · rfl
  have e0 {a b c d} (ha : a < nM) (hb : b < nM) (hc : c < nM) (hd : d < nM) : A00 a b c d = AA g a b c d := by
    simp only [A00, AA, Sw_eq E g ha hc, Sw_eq E g hb hd, Qq_eq R, eK]
    refine cb (sum_congr rfl fun e he => sum_congr rfl fun f hf => congrArg _ <| sum_congr rfl fun u hu => sum_congr rfl fun v hv => congrArg _ <| sum_congr rfl fun k hk => ?_)
    --> e : ℕ;  he : e ∈ range (bN a);  f : ℕ;  hf : f ∈ range (bN c);  u : ℕ;  hu : u ∈ range (bN b);  v : ℕ
    --> hv : v ∈ range (bN d);  k : ℕ;  hk : k ∈ range nR
    --> ⊢ dJJ 0 0 (did a e c f 0) (did b u d v 0) k * dJJ 0 0 (did a e c f 1) (did b u d v 1) k * (rC k * dJJ g 1 (did a e c f 2) (did b u d v 2) k) = rC k * ∏ j, JJ (rB k) (ln g a e c f j) (ln g b u d v j)
    have p := ln_eq E g ha hc he hf; have q := ln_eq E g hb hd hu hv
    --> p : ∀ (k : Fin 3), ln g a e c f k = den (↑k / 2 * g) (↑k / 2) (did a e c f ↑k) ∧ 0 < dA (↑k / 2) (did a e c f ↑k) + dB (↑k / 2) (did a e c f ↑k)
    --> q : ∀ (k : Fin 3), ln g b u d v k = den (↑k / 2 * g) (↑k / 2) (did b u d v ↑k) ∧ 0 < dA (↑k / 2) (did b u d v ↑k) + dB (↑k / 2) (did b u d v ↑k)
    simp only [(p _).1, (q _).1, JJ_eq (p _).2 (q _).2 (rB0 R k (mem_range.1 hk))]
    --> ⊢ … = rC k * ∏ x, dJJ (↑x / 2 * g) (↑x / 2) (did a e c f ↑x) (did b u d v ↑x) k
    simp [Fin.prod_univ_three]; /-> ⊢ … = rC k * (dJJ 0 0 (did a e c f 0) (did b u d v 0) k * dJJ 0 0 (did a e c f 1) (did b u d v 1) k * dJJ g 1 (did a e c f 2) (did b u d v 2) k) -/ ring
  replace e0 {a b c d} (ha : a < nM) (hb : b < nM) (hc : c < nM) (hd : d < nM) : A0 a b c d = AA g a b c d := by
    simp only [A0, e0, ha, hb, hc, hd]
    --> ⊢ (if skey a c ≤ skey b d then AA g a b c d else AA g b a d c) = AA g a b c d
    split_ifs; /-> h✝ : skey a c ≤ skey b d  ⊢ AA g a b c d = AA g a b c d -/ rfl
    --> h✝ : ¬skey a c ≤ skey b d  ⊢ AA g b a d c = AA g a b c d
    unfold AA; rw [Qqs R g b a d c]; ring
  have eX {a b c d} (ha : a < nM) (hb : b < nM) (hc : c < nM) (hd : d < nM) : AX a b c d h = AA g a b c d + sgn h * AA g a b d c := by
    simp only [AX, e0, ha, hb, hc, hd]
    --> ⊢ (if a = b ∨ c = d then (1 + sgn h) * AA g a b c d else AA g a b c d + sgn h * AA g a b d c) = AA g a b c d + sgn h * AA g a b d c
    split_ifs with p; swap; /-> p : ¬(a = b ∨ c = d)  ⊢ AA g a b c d + sgn h * AA g a b d c = AA g a b c d + sgn h * AA g a b d c -/ rfl
    --> p : a = b ∨ c = d  ⊢ (1 + sgn h) * AA g a b c d = AA g a b c d + sgn h * AA g a b d c
    rcases p with p | p <;> rw [p]
    --> p : a = b  ⊢ (1 + sgn h) * AA g b b c d = AA g b b c d + sgn h * AA g b b d c
    · unfold AA; rw [Qqs R g b b d c]; /-> ⊢ (1 + sgn h) * (Qq g b b c d + 5 * (oK g b c * (ip (Ww g b)) (Ww g d) + oK g b d * (ip (Ww g b)) (Ww g c))) = Qq g b b c d + 5 * (oK g b c * (ip (Ww g b)) (Ww g d) + oK g b d * (ip (Ww g b)) (Ww g c)) + sgn h * (Qq g b b c d + 5 * (oK g b d * (ip (Ww g b)) (Ww g c) + oK g b c * (ip (Ww g b)) (Ww g d))) -/ ring
    --> p : c = d  ⊢ (1 + sgn h) * AA g a b d d = AA g a b d d + sgn h * AA g a b d d
    · ring
  unfold blk at o
  extract_lets A1 A2 A3 A4 A5 A6 at o
  --> A1 A2 A3 A4 A5 A6 : ℕ → ℕ → ℝ
  --> o : (if ∀ i < fK g z h, ∑ j ∈ range (fK g z h), (|A6 i j| + |A6 j i|) / 2 ≤ 2 * A6 i i then 1 else 0) = 1
  have o := not_not.1 ((ite_eq_left_iff.1 o).mt zero_ne_one)
  --> o : ∀ i < fK g z h, ∑ j ∈ range (fK g z h), (|A6 i j| + |A6 j i|) / 2 ≤ 2 * A6 i i
  obtain ⟨t1, t2⟩ := T.2.2.1 g hg z hz h hh
  --> t1 : ∀ i < eN g z h, eA g z h i < nM ∧ eB g z h i < nM ∧ px (pp (eA g z h i)) (pp (eB g z h i)) = z
  --> t2 : ∀ k < fK g z h, ∀ e < fN g z h k, fI g z h k e < eN g z h
  have e2 {i j} (hi : i < eN g z h) (hj : j < eN g z h) : A2 i j = BA g (Pe g z h i) (Pe g z h j) := by
    obtain ⟨ha, hb, -⟩ := t1 i hi; obtain ⟨hc, hd, -⟩ := t1 j hj
    --> ha : eA g z h i < nM;  hb : eB g z h i < nM;  hc : eA g z h j < nM;  hd : eB g z h j < nM
    rw [BPe R E T hg hz hh hz hh hi hj, if_pos ⟨rfl, rfl⟩]
    --> ⊢ A2 i j = 2 * (AA g (eA g z h i) (eB g z h i) (eA g z h j) (eB g z h j) + sgn h * AA g (eA g z h i) (eB g z h i) (eB g z h j) (eA g z h j))
    by_cases l : j ≤ i
    --> l : j ≤ i
    · simp only [A2, A1, l, if_true, eX, ha, hb, hc, hd]
    --> l : ¬j ≤ i
    simp only [A2, A1, l, show i ≤ j by omega, if_true, if_false, eX, ha, hb, hc, hd, AAc g (eA g z h j) (eB g z h j)]
    --> ⊢ 2 * (… + sgn h * AA g (eB g z h i) (eA g z h i) (eA g z h j) (eB g z h j)) = 2 * (AA g (eA g z h i) (eB g z h i) (eA g z h j) (eB g z h j) + …)
    unfold AA; rw [Qqs R g (eB g z h i)]; ring
  refine psd_congr (psd_of_dominant (A := A6) o) fun k _ l _ => ?_
  --> k : ℕ;  x✝¹ : k < fK g z h;  l : ℕ;  x✝ : l < fK g z h
  --> ⊢ A6 k l = (if k = l then 1 else 0) - ((BA g) (Gl g z h k)) (Gl g z h l)
  have sb {a b c d : ℝ} (p : a = c) (q : b = d) : a - b = c - d := by rw [p, q]
  refine sb ?_ ?_
  --> ⊢ ↑(if k = l then 1 else 0) = if k = l then 1 else 0
  · split_ifs <;> norm_num
  --> ⊢ ∑ e ∈ range (fK g z h), fL g z h k e * A5 e l = ((BA g) (Gl g z h k)) (Gl g z h l)
  exact bs2 (BA g) A4 fun k hk l hl => bs2 (BA g) (fun e f => A2 (fI g z h k e) (fI g z h l f)) fun e he f hf => e2 (t2 k hk e he) (t2 l hl f hf)
theorem pairb (H : One.Facts) {u : Config 2 → ℝ} (hu : Test u) :
    L2 nS (Xm g) (fun p q r s => Ov hu (So g p) (So g q) * Ov hu (So g r) (So g s)) ≤ (∫ x, Vs x * u x^2) + (QQ g 0 u + QQ g 1 u)/5 := by
  let s := lin fun a b => Ov hu (Ds g a) (Ds g b)
  have b c : 2 * s c - BA g c c ≤ _ := le_of_eq_of_le (by
    --> c : PV
    --> ⊢ 2 * s c - ((BA g) c) c = 2 * ∑ i ∈ MM, c i * ((Ov hu) (Ds g i.1)) (Ds g i.2) - ∑ i ∈ MM, ∑ j ∈ MM, c i * AA g i.1 i.2 j.1 j.2 * c j
    simp [s, lin, BA, mul_sum, mul_assoc, mul_comm (c _) (Ov hu _ _)]) (bazley R H hg hu c)
  --> b : ∀ (c : PV), 2 * s c - ((BA g) c) c ≤ (∫ (x : Config 2), Vs x * u x ^ 2) + (QQ g 0 u + QQ g 1 u) / 5
  let v (i : ℕ × ℕ) := ∑ l ∈ range (fK g i.1 i.2), s (Gl g i.1 i.2 l) • Gl g i.1 i.2 l
  refine le_trans ?_ (b (∑ i ∈ range 4 ×ˢ range 2, v i))
  --> ⊢ … ≤ 2 * s (∑ i ∈ range 4 ×ˢ range 2, v i) - ((BA g) (∑ i ∈ range 4 ×ˢ range 2, v i)) (∑ i ∈ range 4 ×ˢ range 2, v i)
  have b1 : BA g (∑ i ∈ range 4 ×ˢ range 2, v i) (∑ i ∈ range 4 ×ˢ range 2, v i) ≤ ∑ i ∈ range 4 ×ˢ range 2, s (v i) := by
    rw [LinearMap.map_sum₂]; refine sum_le_sum fun i hi => ?_
    --> i : ℕ × ℕ;  hi : i ∈ range 4 ×ˢ range 2  ⊢ ((BA g) (v i)) (∑ i ∈ range 4 ×ˢ range 2, v i) ≤ s (v i)
    have ⟨i1, i2⟩ : i.1 < 4 ∧ i.2 < 2 := by simpa using hi
    rw [map_sum, sum_eq_single_of_mem i hi]
    --> ⊢ ((BA g) (v i)) (v i) ≤ s (v i)
    · refine (bsum ..).trans_le ((quad_le (two_ok R E T hg i1 i2) _).trans_eq ?_)
      --> ⊢ (quad (fK g i.1 i.2) (fun i j => if i = j then 1 else 0) fun l => s (Gl g i.1 i.2 l)) = s (v i)
      rw [quad_diagonal]; /-> ⊢ ∑ i_1 ∈ range (fK g i.1 i.2), 1 * s (Gl g i.1 i.2 i_1) ^ 2 = s (v i) -/ simp [v, sq]
    --> ⊢ ∀ b ∈ range 4 ×ˢ range 2, b ≠ i → ((BA g) (v i)) (v b) = 0
    intro j hj ne
    --> j : ℕ × ℕ;  hj : j ∈ range 4 ×ˢ range 2;  ne : j ≠ i  ⊢ ((BA g) (v i)) (v j) = 0
    have ⟨j1, j2⟩ : j.1 < 4 ∧ j.2 < 2 := by simpa using hj
    refine (bs0 _ fun _ _ _ _ => bs0 _ fun k hk l hl => bs0 _ fun e he f hf => ?_).symm
    --> x✝² : x✝³ < fK g i.1 i.2;  x✝ : x✝¹ < fK g j.1 j.2;  k : ℕ;  hk : k < fK g i.1 i.2;  l : ℕ
    --> hl : l < fK g j.1 j.2;  e : ℕ;  he : e < fN g i.1 i.2 k;  f : ℕ;  hf : f < fN g j.1 j.2 l
    --> ⊢ 0 = ((BA g) (Pe g i.1 i.2 (fI g i.1 i.2 k e))) (Pe g j.1 j.2 (fI g j.1 j.2 l f))
    rw [BPe R E T hg i1 i2 j1 j2 ((T.2.2.1 g hg _ i1 _ i2).2 k hk e he) ((T.2.2.1 g hg _ j1 _ j2).2 l hl f hf), if_neg fun p => ne (Prod.ext p.1 p.2).symm]
  suffices L2 nS (Xm g) (fun p q r s => Ov hu (So g p) (So g q) * Ov hu (So g r) (So g s)) = ∑ i ∈ range 4 ×ˢ range 2, s (v i) by rw [map_sum s]; /-> this : (L2 nS (Xm g) fun p q r s => ((Ov hu) (So g p)) (So g q) * ((Ov hu) (So g r)) (So g s)) = ∑ i ∈ range 4 ×ˢ range 2, s (v i)  ⊢ … ≤ 2 * ∑ x ∈ range 4 ×ˢ range 2, s (v x) - … -/ linarith
  obtain ⟨N, eN'⟩ : ∃ N, N = range nS ×ˢ range nS := ⟨_, rfl⟩
  let x (i : ℕ × ℕ) := Ov hu (So g i.1) (So g i.2)
  have s1 c : s c = ∑ i ∈ N, lin (fun a b => oD g a i.1 * oD g b i.2) c * x i := by
    simp only [s, lin, LinearMap.sum_apply, LinearMap.smul_apply, sum_mul]
    --> ⊢ ∑ x ∈ MM, ((Ov hu) (Ds g x.1)) (Ds g x.2) • (LinearMap.proj x) c = ∑ x_1 ∈ N, ∑ i ∈ MM, (oD g i.1 x_1.1 * oD g i.2 x_1.2) • (LinearMap.proj i) c * x x_1
    rw [sum_comm]; refine sum_congr rfl fun i _ => ?_
    --> i : ℕ × ℕ;  x✝ : i ∈ MM  ⊢ ((Ov hu) (Ds g i.1)) (Ds g i.2) • (LinearMap.proj i) c = ∑ x_1 ∈ N, …
    simp only [Ds, LinearMap.map_sum₂, LinearMap.map_smul₂]
    --> ⊢ (∑ x ∈ range nS, oD g i.1 x • ((Ov hu) (So g x)) (∑ p ∈ range nS, oD g i.2 p • So g p)) • (LinearMap.proj i) c = …
    simp only [map_sum, map_smul, smul_eq_mul, eN', sum_product, mul_sum, sum_mul, x]
    --> ⊢ ∑ x ∈ range nS, ∑ i_1 ∈ range nS, oD g i.1 x * (oD g i.2 i_1 * ((Ov hu) (So g x)) (So g i_1)) * (LinearMap.proj i) c = ∑ x ∈ range nS, ∑ x_1 ∈ range nS, oD g i.1 x * oD g i.2 x_1 * (LinearMap.proj i) c * ((Ov hu) (So g x)) (So g x_1)
    exact sum_congr rfl fun _ _ => sum_congr rfl fun _ _ => by ring
  have pc a b : px a b = px b a := pxc a b
  have s2 z (hz : z ∈ range 4) h (hh : h ∈ range 2) l : s (Gl g z h l) = ∑ i ∈ N, (if px (sp i.1) (sp i.2) = z then gl g h i.1 i.2 l else 0) * x i := by
    rw [s1]; refine sum_congr rfl fun ⟨p,q⟩ hi => cr ?_
    --> x✝ : ℕ × ℕ;  p q : ℕ;  hi : (p, q) ∈ N
    --> ⊢ (lin fun a b => oD g a (p, q).1 * oD g b (p, q).2) (Gl g z h l) = if px (sp (p, q).1) (sp (p, q).2) = z then gl g h (p, q).1 (p, q).2 l else 0
    have ⟨hp, hq⟩ : p < nS ∧ q < nS := by simpa [eN'] using hi
    obtain ⟨t1, t2⟩ := T.2.2.1 g hg z (mem_range.1 hz) h (mem_range.1 hh)
    --> t1 : ∀ i < eN g z h, eA g z h i < nM ∧ eB g z h i < nM ∧ px (pp (eA g z h i)) (pp (eB g z h i)) = z
    --> t2 : ∀ k < fK g z h, ∀ e < fN g z h k, fI g z h k e < eN g z h
    have t k (hk : k ∈ range (fK g z h)) e (he : e ∈ range (fN g z h k)) := t1 _ (t2 k (mem_range.1 hk) e (mem_range.1 he))
    --> t : ∀ k ∈ range (fK g z h), ∀ e ∈ range (fN g z h k), eA g z h (fI g z h k e) < nM ∧ eB g z h (fI g z h k e) < nM ∧ px (pp (eA g z h (fI g z h k e))) (pp (eB g z h (fI g z h k e))) = z
    trans ∑ k ∈ range (fK g z h), fL g z h l k * (gs0 g z h k p q + sgn h * gs0 g z h k q p)
    --> ⊢ … = ∑ k ∈ range (fK g z h), fL g z h l k * (gs0 g z h k p q + sgn h * gs0 g z h k q p)
    · simp only [Gl, Gv, map_sum, map_smul, smul_eq_mul, gs0, mul_sum, ← sum_add_distrib]
      --> ⊢ ∑ x ∈ range (fK g z h), ∑ i ∈ range (fN g z h x), fL g z h l x * (fX g z h x i * (lin fun a b => oD g a p * oD g b q) (Pe g z h (fI g z h x i))) = ∑ x ∈ range (fK g z h), ∑ i ∈ range (fN g z h x), fL g z h l x * (fX g z h x i * (oD g (eA g z h (fI g z h x i)) p * oD g (eB g z h (fI g z h x i)) q) + sgn h * (fX g z h x i * (oD g (eA g z h (fI g z h x i)) q * oD g (eB g z h (fI g z h x i)) p)))
      refine sum_congr rfl fun k hk => sum_congr rfl fun e he => ?_
      --> k : ℕ;  hk : k ∈ range (fK g z h);  e : ℕ;  he : e ∈ range (fN g z h k)
      --> ⊢ fL g z h l k * (fX g z h k e * … (Pe g z h (fI g z h k e))) = fL g z h l k * (fX g z h k e * (oD g (eA g z h (fI g z h k e)) p * oD g (eB g z h (fI g z h k e)) q) + sgn h * (fX g z h k e * (oD g (eA g z h (fI g z h k e)) q * oD g (eB g z h (fI g z h k e)) p)))
      obtain ⟨a, b, -⟩ := t k hk e he
      --> a : eA g z h (fI g z h k e) < nM;  b : eB g z h (fI g z h k e) < nM
      simp only [Pe, map_add, map_smul, lin1, a, b, smul_eq_mul]; /-> ⊢ fL g z h l k * (fX g z h k e * (oD g (eA g z h (fI g z h k e)) p * oD g (eB g z h (fI g z h k e)) q + sgn h * (oD g (eB g z h (fI g z h k e)) p * oD g (eA g z h (fI g z h k e)) q))) = … -/ ring
    --> ⊢ ∑ k ∈ range (fK g z h), fL g z h l k * (gs0 g z h k p q + sgn h * gs0 g z h k q p) = …
    dsimp only; split_ifs with e
    --> e : px (sp p) (sp q) = z
    --> ⊢ ∑ k ∈ range (fK g z h), fL g z h l k * (gs0 g z h k p q + sgn h * gs0 g z h k q p) = gl g h p q l
    · simp only [gl, gs1, pc (sp q), e]
    --> e : ¬px (sp p) (sp q) = z
    --> ⊢ ∑ k ∈ range (fK g z h), fL g z h l k * (gs0 g z h k p q + sgn h * gs0 g z h k q p) = 0
    refine sum_eq_zero fun k hk => ?_
    --> k : ℕ;  hk : k ∈ range (fK g z h)
    have Z {p q} (hp : p < nS) (hq : q < nS) (n : ¬px (sp p) (sp q) = z) : gs0 g z h k p q = 0 := sum_eq_zero fun e he => by
      --> hi : (p✝, q✝) ∈ N;  hp✝ : p✝ < nS;  hq✝ : q✝ < nS;  e✝ : ¬px (sp p✝) (sp q✝) = z
      --> n : ¬px (sp p) (sp q) = z;  e : ℕ;  he : e ∈ range (fN g z h k)
      --> ⊢ fX g z h k e * (oD g (eA g z h (fI g z h k e)) p * oD g (eB g z h (fI g z h k e)) q) = 0
      obtain ⟨a, b, c⟩ := t k hk e he
      --> a : eA g z h (fI g z h k e) < nM;  b : eB g z h (fI g z h k e) < nM
      --> c : px (pp (eA g z h (fI g z h k e))) (pp (eB g z h (fI g z h k e))) = z
      rcases T.2.1 g hg _ a p hp with u | u
      --> hu : Test u✝
      --> b✝ : ∀ (c : PV), 2 * s c - ((BA g) c) c ≤ (∫ (x : Config 2), Vs x * u✝ x ^ 2) + (QQ g 0 u✝ + QQ g 1 u✝) / 5
      --> u : pp (eA g z h (fI g z h k e)) = sp p
      · rcases T.2.1 g hg _ b q hq with v | v
        --> b1 : ((BA g) (∑ i ∈ range 4 ×ˢ range 2, v✝ i)) (∑ i ∈ range 4 ×ˢ range 2, v✝ i) ≤ ∑ i ∈ range 4 ×ˢ range 2, s (v✝ i)
        --> v : pp (eB g z h (fI g z h k e)) = sp q
        · rw [u, v] at c; /-> c : px (sp p) (sp q) = z -/ exact (n c).elim
        --> b1 : ((BA g) (∑ i ∈ range 4 ×ˢ range 2, v✝ i)) (∑ i ∈ range 4 ×ˢ range 2, v✝ i) ≤ ∑ i ∈ range 4 ×ˢ range 2, s (v✝ i)
        --> v : oD g (eB g z h (fI g z h k e)) q = 0
        · simp [v]
      --> hu : Test u✝
      --> b✝ : ∀ (c : PV), 2 * s c - ((BA g) c) c ≤ (∫ (x : Config 2), Vs x * u✝ x ^ 2) + (QQ g 0 u✝ + QQ g 1 u✝) / 5
      --> u : oD g (eA g z h (fI g z h k e)) p = 0
      · simp [u]
    simp [Z hp hq e, Z hq hp (by rwa [pc])]
  trans ∑ i ∈ N, ∑ j ∈ N, Xm g i.1 i.2 j.1 j.2 * (x i * x j)
  --> ⊢ … = ∑ i ∈ N, ∑ j ∈ N, Xm g i.1 i.2 j.1 j.2 * (x i * x j)
  · simp only [L2, eN', sum_product, x]
  --> ⊢ ∑ i ∈ N, ∑ j ∈ N, Xm g i.1 i.2 j.1 j.2 * (x i * x j) = ∑ i ∈ range 4 ×ˢ range 2, s (v i)
  simp +contextual only [v, map_sum, map_smul, smul_eq_mul, sum_product, s2, sum_mul_sum]
  --> ⊢ … = ∑ x_1 ∈ range 4, ∑ x_2 ∈ range 2, ∑ x_3 ∈ range (fK g x_1 x_2), ∑ i ∈ N, ∑ j ∈ N, (if px (sp i.1) (sp i.2) = x_1 then gl g x_2 i.1 i.2 x_3 else 0) * x i * ((if px (sp j.1) (sp j.2) = x_1 then gl g x_2 j.1 j.2 x_3 else 0) * x j)
  have cm (t : Finset ℕ) (f : ℕ → ℕ × ℕ → ℝ) : ∑ a ∈ t, ∑ i ∈ N, f a i = ∑ i ∈ N, ∑ a ∈ t, f a i := sum_comm
  simp only [cm]
  --> ⊢ … = ∑ x_1 ∈ N, ∑ i ∈ N, ∑ a ∈ range 4, ∑ a_1 ∈ range 2, ∑ a_2 ∈ range (fK g a a_1), (if px (sp x_1.1) (sp x_1.2) = a then gl g a_1 x_1.1 x_1.2 a_2 else 0) * x x_1 * ((if px (sp i.1) (sp i.2) = a then gl g a_1 i.1 i.2 a_2 else 0) * x i)
  refine sum_congr rfl fun i _ => sum_congr rfl fun j _ => ?_
  --> i : ℕ × ℕ;  x✝¹ : i ∈ N;  j : ℕ × ℕ;  x✝ : j ∈ N
  --> ⊢ Xm g i.1 i.2 j.1 j.2 * (x i * x j) = ∑ a ∈ range 4, ∑ a_1 ∈ range 2, ∑ a_2 ∈ range (fK g a a_1), … * x i * ((if px (sp j.1) (sp j.2) = a then gl g a_1 j.1 j.2 a_2 else 0) * x j)
  rw [sum_eq_single_of_mem (px (sp i.1) (sp i.2)) (mem_range.2 (px4 _ _)) fun z _ n => by simp [n.symm], Xm]
  --> ⊢ (if px (sp i.1) (sp i.2) = px (sp j.1) (sp j.2) then ∑ h ∈ range 2, ∑ l ∈ range (fK g (px (sp i.1) (sp i.2)) h), gl g h i.1 i.2 l * gl g h j.1 j.2 l else 0) * (x i * x j) = ∑ a ∈ range 2, ∑ a_1 ∈ range (fK g (px (sp i.1) (sp i.2)) a), (if px (sp i.1) (sp i.2) = px (sp i.1) (sp i.2) then gl g a i.1 i.2 a_1 else 0) * x i * ((if px (sp j.1) (sp j.2) = px (sp i.1) (sp i.2) then gl g a j.1 j.2 a_1 else 0) * x j)
  by_cases e : px (sp i.1) (sp i.2) = px (sp j.1) (sp j.2)
  --> e : px (sp i.1) (sp i.2) = px (sp j.1) (sp j.2)
  · simp only [e, if_true, sum_mul]; /-> ⊢ ∑ x_1 ∈ range 2, ∑ i_1 ∈ range (fK g (px (sp j.1) (sp j.2)) x_1), gl g x_1 i.1 i.2 i_1 * gl g x_1 j.1 j.2 i_1 * (x i * x j) = ∑ x_1 ∈ range 2, ∑ x_2 ∈ range (fK g (px (sp j.1) (sp j.2)) x_1), gl g x_1 i.1 i.2 x_2 * x i * (gl g x_1 j.1 j.2 x_2 * x j) -/ exact sum_congr rfl fun _ _ => sum_congr rfl fun _ _ => by ring
  --> e : ¬px (sp i.1) (sp i.2) = px (sp j.1) (sp j.2)
  · simp [e, Ne.symm e]
end L
end
end

-- Module Sos2
section
noncomputable section
namespace L
open QM Numerics Finset SpinOrbitals
structure Rep (m : SO) (n : ℕ) (v a : ℝ) (b : ℕ → ℕ → ℝ) (c : ℕ → ℕ → ℕ → ℕ → ℝ) : Prop where
  e : v = a + L1 n b (gam m) + L2 n c (DD m)
section
variable {m : SO} {n : ℕ} {v w a a' : ℝ} {b b' c c'}
lemma Rep.k (a) : Rep m n a a (fun _ _ => 0) (fun _ _ _ _ => 0) := ⟨by simp [L1, L2]⟩
lemma Rep.g (i j : Fin n) : Rep m n (gam m i j) 0 (fun p q => if i = p then if j = q then 1 else 0 else 0) (fun _ _ _ _ => 0) := ⟨by simp [L1, L2]⟩
lemma Rep.d (i j k l : Fin n) : Rep m n (DD m i j k l) 0 (fun _ _ => 0) (fun p q r s => if i = p then if j = q then if k = r then if l = s then 1 else 0 else 0 else 0 else 0) := ⟨by simp [L1, L2]⟩
lemma Rep.add (h : Rep m n v a b c) (g : Rep m n w a' b' c') : Rep m n (v+w) (a+a') (fun p q => b p q + b' p q) (fun p q r s => c p q r s + c' p q r s) :=
  ⟨by simp only [h.e, g.e, L1, L2, add_mul, sum_add_distrib]; ring⟩
lemma Rep.sub (h : Rep m n v a b c) (g : Rep m n w a' b' c') : Rep m n (v-w) (a-a') (fun p q => b p q - b' p q) (fun p q r s => c p q r s - c' p q r s) :=
  ⟨by simp only [h.e, g.e, L1, L2, sub_mul, sum_sub_distrib]; ring⟩
lemma Rep.mul (h : Rep m n v a b c) : Rep m n (w*v) (w*a) (fun p q => w*b p q) (fun p q r s => w*c p q r s) :=
  ⟨by simp only [h.e, L1, L2, mul_assoc, ← mul_sum]; /-> ⊢ w * (a + ∑ p ∈ range n, ∑ q ∈ range n, b p q * gam m p q + ∑ p ∈ range n, ∑ q ∈ range n, ∑ r ∈ range n, ∑ s ∈ range n, c p q r s * DD m p q r s) = w * a + w * ∑ i ∈ range n, ∑ i_1 ∈ range n, b i i_1 * gam m i i_1 + w * ∑ i ∈ range n, ∑ i_1 ∈ range n, ∑ i_2 ∈ range n, ∑ i_3 ∈ range n, c i i_1 i_2 i_3 * DD m i i_1 i_2 i_3 -/ ring⟩
lemma Rep.sum {v a : Fin n → ℝ} {b : Fin n → _} {c : Fin n → _} (h : ∀ i, Rep m n (v i) (a i) (b i) (c i)) : Rep m n (∑ i, v i) (∑ i, a i) (fun p q => ∑ i, b i p q) (fun p q r s => ∑ i, c i p q r s) :=
  ⟨by simp only [(h _).e, L1, L2, sum_mul, sum_add_distrib, sum_comm (s := range n) (t := univ)]⟩
lemma Rep.fin (p : 0 ≤ v) (h : Rep m n v a b c) (e0 : a = a') (e1 : ∀ p q : Fin n, b p q = b' p q) (e2 : ∀ p q r s : Fin n, c p q r s = c' p q r s) : 0 ≤ a' + L1 n b' (gam m) + L2 n c' (DD m) := by
  simpa only [h.e, L1, L2, sum_range, e0, e1, e2] using p
end
lemma con_eq (h : Sos.Facts) (g) {k l} (hk : k < 3) (hl : l < 3) (p q r s : Fin nS) : con g k l p q r s = ∑ i : Fin nS, kern g (idk k i p q) (idk l i r s) := by
  rw [← sum_range fun i => kern g (idk k i p q) (idk l i r s)]
  --> ⊢ con g k l ↑p ↑q ↑r ↑s = ∑ i ∈ range nS, kern g (idk k i ↑p ↑q) (idk l i ↑r ↑s)
  refine sum_subset (by simp) fun i hi hn => ?_
  --> i : ℕ;  hi : i ∈ range nS;  hn : i ∉ range (min nS (min (hi3 k ↑p ↑q) (hi3 l ↑r ↑s)))
  --> ⊢ kern g (idk k i ↑p ↑q) (idk l i ↑r ↑s) = 0
  rw [mem_range] at hi hn
  --> hi : i < nS;  hn : ¬i < min nS (min (hi3 k ↑p ↑q) (hi3 l ↑r ↑s))
  rcases h.2.1 k hk p p.2 q q.2 i hi with a | a
  --> a : i < hi3 k ↑p ↑q
  · rcases h.2.1 l hl r r.2 s s.2 i hi with b | b
    --> b : i < hi3 l ↑r ↑s
    · omega
    --> b : kN (idk l i ↑r ↑s) = 0
    · simp [kern, b]
  --> a : kN (idk k i ↑p ↑q) = 0
  · simp [kern, a]
theorem sos (h : Sos.Facts) {g} (hg : g < nG) (m : SO) : 0 ≤ co0 g + L1 nS (co1 g) (gam m) + L2 nS (co2 g) (DD m) := by
  have k := posK h hg
  --> k : PosKernel (kern g)
  have k2 j := k.comp fun i : ℕ × ℕ => id2 j i.1 i.2
  --> k2 : ∀ (j : ℕ), PosKernel fun x y => kern g (id2 j x.1 x.2) (id2 j y.1 y.2)
  have H := add_nonneg (add_nonneg (add_nonneg (pG1 m _ (k2 0) (range nS ×ˢ range nS)) (pG3 m _ (k2 1) (range nS ×ˢ range nS))) (add_nonneg (pQ m _ (k2 2) (range nS ×ˢ range nS))
    (pT m k (range nS ×ˢ range nS ×ˢ range nS) (range nS) (fun i => id3 i.1 i.2.1 i.2.2) (id1 2) (id1 3))))
    (add_nonneg (add_nonneg (pC m nS (k.comp (id1 0))) (pH m nS (k.comp (id1 1)))) (add_nonneg (mul_nonneg (h.2.2.1 g hg).1 (pN m nS)) (mul_nonneg (h.2.2.1 g hg).2 (pTr m nS))))
  simp only [sum_product, sum_range] at H
  apply Rep.fin H
  · repeat' with_reducible first | exact Rep.g _ _ | exact Rep.d _ _ _ _ | apply Rep.add | apply Rep.sub | apply Rep.mul | (apply Rep.sum; intro _) | exact Rep.k _
  all_goals clear H; intros
  all_goals simp (maxSteps := 3000000) (disch := omega) only [co0, co1, co2, ke1, ke2, sum_range, con_eq h]
  all_goals simp (maxSteps := 3000000) [idk, δ, Fin.val_inj, mul_add, mul_sub, sum_add_distrib, ← sum_mul, ← mul_sum]
  all_goals first | ring1 | (split_ifs <;> first | ring1 | (subst_vars; first | ring1 | contradiction))
end L
end
end

-- Module Low
def Low.Facts : Prop :=
  (∀ «z» : ℕ, «z» < (4 : ℕ) → (∀ «i» : ℕ, «i» < (Numerics.«qN» «z») → (((Numerics.«qA» «z» «i») < (Numerics.«nS»)) ∧ (((Numerics.«qB» «z» «i») < (Numerics.«nS»)) ∧ (((Numerics.«px» (Numerics.«sp» (Numerics.«qA» «z» «i»)) (Numerics.«sp» (Numerics.«qB» «z» «i»))) = «z») ∧ … (the rest restates the numerics in Lean)
section
noncomputable section
namespace L
open QM Numerics Finset QM.Slice
def Mol (t : ℝ) := molecule 6 3 [(4, !₂[0, 0, 0]), (3, !₂[0, 0, t])]
lemma Mol_pot {t : ℝ} (ht : 0 < t) (x) : (Mol t).potential x = ∑ i, ∑ j ∈ Iio i, 1/‖x i - x j‖ - ∑ i, (4/‖x i - !₂[0,0,0]‖ + 3/‖x i - !₂[0,0,t]‖) + 12/t := by
  have : ‖(!₂[0,0,0] - !₂[0,0,t] : Space)‖ = t := by simp [EuclideanSpace.norm_eq, Fin.sum_univ_three, ht.le]
  simp only [Mol, molecule, coulomb, nuclearRepulsion, List.map, List.sum_cons, List.sum_nil, this, add_zero, sum_sub_distrib]; /-> ⊢ ∑ x_1, ∑ j < x_1, 1 / ‖x x_1 - x j‖ - ∑ x_1, (4 / ‖x x_1 - !₂[0, 0, 0]‖ + 3 / ‖x x_1 - !₂[0, 0, t]‖) + 4 * 3 / t = ∑ x_1, ∑ j < x_1, 1 / ‖x x_1 - x j‖ - … + 12 / t -/ ring
lemma c15 (f : Fin 6 → ℝ) : ∑ i, ∑ j ∈ Iio i, (f i + f j) = 5 * ∑ i, f i := by
  simp [← Finset.filter_gt_eq_Iio, sum_filter, Fin.sum_univ_six]; /-> ⊢ f 1 + f 0 + (f 2 + f 0 + (f 2 + f 1)) + (f 3 + f 0 + (f 3 + f 1) + (f 3 + f 2)) + (f 4 + f 0 + (f 4 + f 1) + (f 4 + f 2) + (f 4 + f 3)) + (f 5 + f 0 + (f 5 + f 1) + (f 5 + f 2) + (f 5 + f 3) + (f 5 + f 4)) = 5 * (f 0 + f 1 + f 2 + f 3 + f 4 + f 5) -/ ring
lemma pot (R : Rad.Facts) {g} (ht : 0 < tG g) (x : Config 6) (h0 : ∀ i, x i ≠ cen g 0) (h1 : ∀ i, x i ≠ cen g 1) :
    ∑ i, (Ut g (x i) - 0.0000056*(1/‖x i - cen g 0‖^2) - 0.0000042*(1/‖x i - cen g 1‖^2)) + ∑ i, ∑ j ∈ Iio i, Vs ![x i, x j] + cst g ≤ (Mol (tG g)).potential x := by
  have k : PosKernel fun x y : Space => GS nV wC vA ‖x - y‖ - wC 0 :=
    (PosKernel.sum (s := range 32) fun k hk => (posKernel_gaussian (vA0 R (k+1) (by simp at hk; unfold nV; omega))).const_mul ((R.1.2.2.2.2 (k+1) (by simp at hk; unfold nV; omega)).resolve_left (by omega))).congr fun x y => by
      --> h0 : ∀ (i : Fin 6), x✝ i ≠ cen g 0;  h1 : ∀ (i : Fin 6), x✝ i ≠ cen g 1;  x y : Space
      --> ⊢ ∑ a ∈ range 32, wC (a + 1) * Real.exp (-vA (a + 1) * ‖x - y‖ ^ 2) = GS nV wC vA ‖x - y‖ - wC 0
      rw [GS, nV, sum_range_succ' _ 32]; /-> ⊢ … = ∑ k ∈ range 32, wC (k + 1) * Real.exp (-vA (k + 1) * ‖x - y‖ ^ 2) + wC 0 * Real.exp (-vA 0 * ‖x - y‖ ^ 2) - wC 0 -/ simp [R.1.1]
  have o := k.onsager x (univ : Finset (Fin 2)) ![3.7, 2.3] ![cen g 0, cen g 1]
  --> o : ∑ i, (∑ a, ![3.7, 2.3] a * (GS nV wC vA ‖x i - ![cen g 0, cen g 1] a‖ - wC 0) - (GS nV wC vA ‖x i - x i‖ - wC 0) / 2) - (∑ a, ∑ b, ![3.7, 2.3] a * (GS nV wC vA ‖![cen g 0, cen g 1] a - ![cen g 0, cen g 1] b‖ - wC 0) * ![3.7, 2.3] b) / 2 ≤ ∑ i, ∑ j < i, (GS nV wC vA ‖x i - x j‖ - wC 0)
  have d : ‖cen g 0 - cen g 1‖ = tG g := by simp [cen, EuclideanSpace.norm_eq, Fin.sum_univ_three, ht.le]
  have c := c15 fun _ => wC 0/2
  --> c : ∑ i, ∑ j < i, (wC 0 / 2 + wC 0 / 2) = 5 * ∑ i, wC 0 / 2
  simp only [add_halves] at c
  --> c : ∑ x, ∑ x < x, wC 0 = 5 * ∑ i, wC 0 / 2
  simp only [Fin.sum_univ_two, Matrix.cons_val, sub_self, norm_zero, norm_sub_rev (cen g 1), d, sum_sub_distrib, c] at o
  --> o : ∑ x_1, (3.7 * (GS nV wC vA ‖x x_1 - cen g 0‖ - wC 0) + 2.3 * (GS nV wC vA ‖x x_1 - cen g 1‖ - wC 0)) - ∑ x, (GS nV wC vA 0 - wC 0) / 2 - (3.7 * (GS nV wC vA 0 - wC 0) * 3.7 + 3.7 * (GS nV wC vA (tG g) - wC 0) * 2.3 + (2.3 * (GS nV wC vA (tG g) - wC 0) * 3.7 + 2.3 * (GS nV wC vA 0 - wC 0) * 2.3)) / 2 ≤ ∑ x_1, ∑ x_2 < x_1, GS nV wC vA ‖x x_1 - x x_2‖ - 5 * ∑ i, wC 0 / 2
  have U a r : GS nV (uU a) vA r = (if a = 0 then 3.7 else 2.3) * GS nV wC vA r - (if a = 0 then 4.0 else 3.0) * GS nV vC vA r - rho a := by
    simp only [GS, uU, sub_mul, sum_sub_distrib, mul_sum, mul_assoc]; congr 1; /-> ⊢ ∑ x ∈ range nV, (if x = 0 then rho a else 0) * Real.exp (-vA x * r ^ 2) = rho a -/ simp [R.1.1, nV]
  have p i : Ut g (x i) - 0.0000056*(1/‖x i - cen g 0‖^2) - 0.0000042*(1/‖x i - cen g 1‖^2) + (4/‖x i - cen g 0‖ + 3/‖x i - cen g 1‖) ≤ 3.7*GS nV wC vA ‖x i - cen g 0‖ + 2.3*GS nV wC vA ‖x i - cen g 1‖ - (rho 0+rho 1-dlt) + 0.000007 := by
    have a := Vb R (norm_pos_iff.2 (sub_ne_zero.2 (h0 i))); have b := Vb R (norm_pos_iff.2 (sub_ne_zero.2 (h1 i)))
    --> a : -1e-6 ≤ 14e-7 / ‖x i - cen g 0‖ ^ 2 + -1 / ‖x i - cen g 0‖ + GS nV vC vA ‖x i - cen g 0‖
    --> b : -1e-6 ≤ 14e-7 / ‖x i - cen g 1‖ ^ 2 + -1 / ‖x i - cen g 1‖ + GS nV vC vA ‖x i - cen g 1‖
    simp only [Ut, UU, U, if_true, one_ne_zero, if_false, div_eq_mul_inv] at a b ⊢
    --> a : -1e-6 ≤ 14e-7 * (‖x i - cen g 0‖ ^ 2)⁻¹ + -1 * ‖x i - cen g 0‖⁻¹ + GS nV vC vA ‖x i - cen g 0‖
    --> b : -1e-6 ≤ 14e-7 * (‖x i - cen g 1‖ ^ 2)⁻¹ + -1 * ‖x i - cen g 1‖⁻¹ + GS nV vC vA ‖x i - cen g 1‖
    --> ⊢ 3.7 * GS nV wC vA ‖x i - cen g 0‖ - 4.0 * GS nV vC vA ‖x i - cen g 0‖ - rho 0 + (2.3 * GS nV wC vA ‖x i - cen g 1‖ - 3.0 * GS nV vC vA ‖x i - cen g 1‖ - rho 1) + dlt - 56e-7 * (1 * (‖x i - cen g 0‖ ^ 2)⁻¹) - 42e-7 * (1 * (‖x i - cen g 1‖ ^ 2)⁻¹) + (4 * ‖x i - cen g 0‖⁻¹ + 3 * ‖x i - cen g 1‖⁻¹) ≤ …
    norm_num at a b ⊢; linarith
  have p := sum_le_sum (s := univ) fun i _ => p i
  --> p : ∑ i, (… + …) ≤ ∑ i, (… + 7e-6)
  have e : cst g = 12/tG g + 6*(rho 0+rho 1-dlt) - 0.000042 - 12.49*GS nV wC vA 0 - 8.51*GS nV wC vA (tG g) := by simp [cst, GS]
  rw [Mol_pot ht, show !₂[0,0,0] = cen g 0 by simp [cen], show !₂[0,0,tG g] = cen g 1 by simp [cen], e]
  --> ⊢ … + (12 / tG g + 6 * (rho 0 + rho 1 - dlt) - 42e-6 - 12.49 * GS nV wC vA 0 - 8.51 * GS nV wC vA (tG g)) ≤ ∑ i, ∑ j < i, 1 / ‖x i - x j‖ - ∑ i, (4 / ‖x i - cen g 0‖ + 3 / ‖x i - cen g 1‖) + 12 / tG g
  simp only [Vs, Matrix.cons_val, sum_sub_distrib, Fin.sum_univ_six] at o p ⊢
  linarith
lemma cert (S : Sos.Facts) (W : Low.Facts) {g} (hg : g < nG) (m : SO) : -co0 g ≤ L1 nS (oH g) (gam m) + L2 nS (Xm g) (DD m)/2 := by
  have a := sos S hg m
  --> a : 0 ≤ co0 g + L1 nS (co1 g) (gam m) + L2 nS (co2 g) (DD m)
  obtain ⟨q1, q2, -, p1, p2, z, -⟩ := W
  --> q1 : ∀ z < 4, ∀ i < qN z, qA z i < nS ∧ qB z i < nS ∧ px (sp (qA z i)) (sp (qB z i)) = z ∧ qI (qA z i) (qB z i) = i
  --> q2 : ∀ p < nS, ∀ q < nS, qI p q < qN (px (sp p) (sp q)) ∧ qA (px (sp p) (sp q)) (qI p q) = p ∧ qB (px (sp p) (sp q)) (qI p q) = q
  --> p1 : ∀ g < nG, psd nS fun p q => oH g p q - co1 g p q
  --> p2 : ∀ z < 4, ∀ g < nG, psd (qN z) fun i j => Fm g (qA z i) (qB z i) (qA z j) (qB z j)
  --> z : ∀ p < nS, ∀ q < nS, ∀ r < nS, ∀ s < nS, ∀ g < nG, px (sp p) (sp q) = px (sp r) (sp s) ∨ co2 g p q r s = 0
  have b : L1 nS (co1 g) (gam m) ≤ L1 nS (oH g) (gam m) := by
    have H s := Fock.sum_inner_nonneg (p1 g hg) fun p => m.a (md p s) m.Ψ
    --> H : ∀ (s : Fin 2), 0 ≤ ∑ i ∈ range nS, ∑ j ∈ range nS, (oH g i j - co1 g i j) * inner ℝ ((m.a (md i s)) m.Ψ) ((m.a (md j s)) m.Ψ)
    simp only [L1, gam, SpinOrbitals.γ, Fin.sum_univ_two, mul_add, sub_mul, sum_add_distrib, sum_sub_distrib] at H ⊢
    --> H : ∀ (s : Fin 2), 0 ≤ ∑ x ∈ range nS, ∑ x_1 ∈ range nS, oH g x x_1 * inner ℝ ((m.a (md x s)) m.Ψ) ((m.a (md x_1 s)) m.Ψ) - ∑ x ∈ range nS, ∑ x_1 ∈ range nS, co1 g x x_1 * inner ℝ ((m.a (md x s)) m.Ψ) ((m.a (md x_1 s)) m.Ψ)
    --> ⊢ ∑ x ∈ range nS, ∑ x_1 ∈ range nS, co1 g x x_1 * inner ℝ ((m.a (md x 0)) m.Ψ) ((m.a (md x_1 0)) m.Ψ) + ∑ x ∈ range nS, ∑ x_1 ∈ range nS, co1 g x x_1 * inner ℝ ((m.a (md x 1)) m.Ψ) ((m.a (md x_1 1)) m.Ψ) ≤ ∑ x ∈ range nS, ∑ x_1 ∈ range nS, oH g x x_1 * inner ℝ ((m.a (md x 0)) m.Ψ) ((m.a (md x_1 0)) m.Ψ) + ∑ x ∈ range nS, ∑ x_1 ∈ range nS, oH g x x_1 * inner ℝ ((m.a (md x 1)) m.Ψ) ((m.a (md x_1 1)) m.Ψ)
    linarith [H 0, H 1]
  have sp (f : ℕ → ℕ → ℝ) : ∑ p ∈ range nS, ∑ q ∈ range nS, f p q = ∑ z ∈ range 4, ∑ i ∈ range (qN z), f (qA z i) (qB z i) := by
    rw [← sum_product', sum_sigma']; symm
    --> ⊢ ∑ x ∈ (range 4).sigma fun z => range (qN z), f (qA x.fst x.snd) (qB x.fst x.snd) = ∑ x ∈ range nS ×ˢ range nS, f x.1 x.2
    refine sum_nbij' (fun i => (qA i.1 i.2, qB i.1 i.2)) (fun i => ⟨px (sp i.1) (sp i.2), qI i.1 i.2⟩) ?_ ?_ ?_ ?_ (fun _ _ => rfl) <;> rintro ⟨a, b⟩ h <;> simp only [mem_sigma, mem_product, mem_range] at h
    --> a b : ℕ;  h : a < 4 ∧ b < qN a
    --> ⊢ (qA ⟨a, b⟩.fst ⟨a, b⟩.snd, qB ⟨a, b⟩.fst ⟨a, b⟩.snd) ∈ range nS ×ˢ range nS
    · simp [q1 a h.1 b h.2]
    --> a b : ℕ;  h : a < nS ∧ b < nS
    --> ⊢ ⟨px (sp (a, b).1) (sp (a, b).2), qI (a, b).1 (a, b).2⟩ ∈ (range 4).sigma fun z => range (qN z)
    · simp [q2 a h.1 b h.2, px4]
    --> a b : ℕ;  h : a < 4 ∧ b < qN a
    --> ⊢ ⟨px (sp (qA ⟨a, b⟩.fst ⟨a, b⟩.snd, qB ⟨a, b⟩.fst ⟨a, b⟩.snd).1) (sp (qA ⟨a, b⟩.fst ⟨a, b⟩.snd, qB ⟨a, b⟩.fst ⟨a, b⟩.snd).2), qI (qA ⟨a, b⟩.fst ⟨a, b⟩.snd, qB ⟨a, b⟩.fst ⟨a, b⟩.snd).1 (qA ⟨a, b⟩.fst ⟨a, b⟩.snd, qB ⟨a, b⟩.fst ⟨a, b⟩.snd).2⟩ = ⟨a, b⟩
    · simp [q1 a h.1 b h.2]
    --> a b : ℕ;  h : a < nS ∧ b < nS
    --> ⊢ (qA ⟨px (sp (a, b).1) (sp (a, b).2), qI (a, b).1 (a, b).2⟩.fst ⟨px (sp (a, b).1) (sp (a, b).2), qI (a, b).1 (a, b).2⟩.snd, qB ⟨px (sp (a, b).1) (sp (a, b).2), qI (a, b).1 (a, b).2⟩.fst ⟨px (sp (a, b).1) (sp (a, b).2), qI (a, b).1 (a, b).2⟩.snd) = (a, b)
    · simp [q2 a h.1 b h.2]
  have c : 0 ≤ L2 nS (Fm g) (DD m) := by
    rw [L2, sp]; refine sum_nonneg fun y hy => ?_
    --> y : ℕ;  hy : y ∈ range 4
    --> ⊢ 0 ≤ ∑ i ∈ range (qN y), ∑ r ∈ range nS, ∑ s ∈ range nS, Fm g (qA y i) (qB y i) r s * DD m (qA y i) (qB y i) r s
    have H s t := Fock.sum_inner_nonneg (p2 y (mem_range.1 hy) g hg) fun i => m.a (md (qB y i) t) (m.a (md (qA y i) s) m.Ψ)
    --> H : ∀ (s t : Fin 2), 0 ≤ ∑ i ∈ range (qN y), ∑ j ∈ range (qN y), Fm g (qA y i) (qB y i) (qA y j) (qB y j) * inner ℝ ((m.a (md (qB y i) t)) ((m.a (md (qA y i) s)) m.Ψ)) ((m.a (md (qB y j) t)) ((m.a (md (qA y j) s)) m.Ψ))
    refine (add_nonneg (add_nonneg (H 0 0) (H 0 1)) (add_nonneg (H 1 0) (H 1 1))).trans_eq ?_
    simp only [← sum_add_distrib]
    refine sum_congr rfl fun i hi => ?_
    --> i : ℕ;  hi : i ∈ range (qN y)  ⊢ (long)
    rw [sp, sum_eq_single_of_mem y hy]
    · simp only [DD, SpinOrbitals.Γ, Fin.sum_univ_two, mul_add]
    --> ⊢ ∀ b ∈ range 4, b ≠ y → ∑ i_1 ∈ range (qN b), Fm g (qA y i) (qB y i) (qA b i_1) (qB b i_1) * DD m (qA y i) (qB y i) (qA b i_1) (qB b i_1) = 0
    refine fun w hw n => sum_eq_zero fun j hj => ?_
    --> w : ℕ;  hw : w ∈ range 4;  n : w ≠ y;  j : ℕ;  hj : j ∈ range (qN w)
    --> ⊢ Fm g (qA y i) (qB y i) (qA w j) (qB w j) * DD m (qA y i) (qB y i) (qA w j) (qB w j) = 0
    rw [mem_range] at hy hi hw hj
    --> hy : y < 4;  hi : i < qN y;  hw : w < 4;  hj : j < qN w
    obtain ⟨a, b, e, -⟩ := q1 y hy i hi; obtain ⟨c, d, f, -⟩ := q1 w hw j hj
    --> a : qA y i < nS;  b : qB y i < nS;  e : px (Numerics.sp (qA y i)) (Numerics.sp (qB y i)) = y
    --> c : qA w j < nS;  d : qB w j < nS;  f : px (Numerics.sp (qA w j)) (Numerics.sp (qB w j)) = w
    rw [Fm, Xt, show Xm g (qA y i) (qB y i) (qA w j) (qB w j) = 0 from if_neg (by omega), (z _ a _ b _ c _ d g hg).resolve_left (by omega), (z _ b _ a _ d _ c g hg).resolve_left (by rw [pxc, e, pxc, f]; exact n.symm)]; /-> ⊢ ((if qA y i < qA w j then 0 else if qA w j < qA y i then 2 * 0 else 0) - (0 + 0)) * … = 0 -/ simp
  have d : L2 nS (fun p q r s => co2 g q p s r) (DD m) = L2 nS (co2 g) (DD m) := by
    unfold L2; rw [sum_comm]; refine sum_congr rfl fun _ _ => sum_congr rfl fun _ _ => ?_
    --> x✝² : x✝³ ∈ range nS;  x✝ : x✝¹ ∈ range nS
    --> ⊢ ∑ r ∈ range nS, ∑ s ∈ range nS, (fun p q r s => co2 g q p s r) x✝¹ x✝³ r s * DD m x✝¹ x✝³ r s = ∑ r ∈ range nS, ∑ s ∈ range nS, co2 g x✝³ x✝¹ r s * DD m x✝³ x✝¹ r s
    rw [sum_comm]; refine sum_congr rfl fun _ _ => sum_congr rfl fun _ _ => ?_; /-> x✝⁶ : x✝⁷ ∈ range nS;  x✝⁴ : x✝⁵ ∈ range nS  ⊢ (fun p q r s => co2 g q p s r) x✝⁵ x✝⁷ x✝¹ x✝³ * DD m x✝⁵ x✝⁷ x✝¹ x✝³ = co2 g x✝⁷ x✝⁵ x✝³ x✝¹ * DD m x✝⁷ x✝⁵ x✝³ x✝¹ -/ rw [DDs]
  have e : L2 nS (fun p q r s => Xt g r s p q) (DD m) = L2 nS (Xt g) (DD m) := by
    unfold L2
    --> ⊢ ∑ p ∈ range nS, ∑ q ∈ range nS, ∑ r ∈ range nS, ∑ s ∈ range nS, (fun p q r s => Xt g r s p q) p q r s * DD m p q r s = ∑ p ∈ range nS, ∑ q ∈ range nS, ∑ r ∈ range nS, ∑ s ∈ range nS, Xt g p q r s * DD m p q r s
    have := sum_comm (s := range nS ×ˢ range nS) (t := range nS ×ˢ range nS) (f := fun i j => Xt g i.1 i.2 j.1 j.2 * DD m i.1 i.2 j.1 j.2)
    --> this : ∑ x ∈ range nS ×ˢ range nS, ∑ y ∈ range nS ×ˢ range nS, Xt g x.1 x.2 y.1 y.2 * DD m x.1 x.2 y.1 y.2 = ∑ y ∈ range nS ×ˢ range nS, ∑ x ∈ range nS ×ˢ range nS, Xt g x.1 x.2 y.1 y.2 * DD m x.1 x.2 y.1 y.2
    simp only [sum_product] at this; rw [this]
    --> this : ∑ x ∈ range nS, ∑ x_1 ∈ range nS, ∑ x_2 ∈ range nS, ∑ x_3 ∈ range nS, Xt g x x_1 x_2 x_3 * DD m x x_1 x_2 x_3 = ∑ x ∈ range nS, ∑ x_1 ∈ range nS, ∑ x_2 ∈ range nS, ∑ x_3 ∈ range nS, Xt g x_2 x_3 x x_1 * DD m x_2 x_3 x x_1
    --> ⊢ … = ∑ x ∈ range nS, ∑ x_1 ∈ range nS, ∑ x_2 ∈ range nS, ∑ x_3 ∈ range nS, Xt g x_2 x_3 x x_1 * DD m x_2 x_3 x x_1
    iterate 4 refine sum_congr rfl fun _ _ => ?_
    --> x✝⁶ : x✝⁷ ∈ range nS;  x✝⁴ : x✝⁵ ∈ range nS;  x✝² : x✝³ ∈ range nS;  x✝ : x✝¹ ∈ range nS
    --> ⊢ (fun p q r s => Xt g r s p q) x✝⁷ x✝⁵ x✝³ x✝¹ * DD m x✝⁷ x✝⁵ x✝³ x✝¹ = Xt g x✝³ x✝¹ x✝⁷ x✝⁵ * DD m x✝³ x✝¹ x✝⁷ x✝⁵
    rw [DDc]
  have f : L2 nS (fun p q r s => Xt g r s p q + Xt g p q r s) (DD m) = L2 nS (fun p q r s => Xm g p q r s + Xm g p q r s) (DD m) := by
    refine congrArg (fun F => L2 nS F (DD m)) ?_; ext p q r s
    --> p q r s : ℕ  ⊢ Xt g r s p q + Xt g p q r s = Xm g p q r s + Xm g p q r s
    have : Xm g r s p q = Xm g p q r s := by
      unfold Xm; by_cases k : px (Numerics.sp p) (Numerics.sp q) = px (Numerics.sp r) (Numerics.sp s)
      --> k : px (Numerics.sp p) (Numerics.sp q) = px (Numerics.sp r) (Numerics.sp s)
      --> ⊢ (if px (Numerics.sp r) (Numerics.sp s) = px (Numerics.sp p) (Numerics.sp q) then ∑ h ∈ range 2, ∑ l ∈ range (fK g (px (Numerics.sp r) (Numerics.sp s)) h), gl g h r s l * gl g h p q l else 0) = if px (Numerics.sp p) (Numerics.sp q) = px (Numerics.sp r) (Numerics.sp s) then ∑ h ∈ range 2, ∑ l ∈ range (fK g (px (Numerics.sp p) (Numerics.sp q)) h), gl g h p q l * gl g h r s l else 0
      · simp only [k, mul_comm]
      --> k : ¬px (Numerics.sp p) (Numerics.sp q) = px (Numerics.sp r) (Numerics.sp s)
      --> ⊢ (if px (Numerics.sp r) (Numerics.sp s) = px (Numerics.sp p) (Numerics.sp q) then ∑ h ∈ range 2, ∑ l ∈ range (fK g (px (Numerics.sp r) (Numerics.sp s)) h), gl g h r s l * gl g h p q l else 0) = if px (Numerics.sp p) (Numerics.sp q) = px (Numerics.sp r) (Numerics.sp s) then ∑ h ∈ range 2, ∑ l ∈ range (fK g (px (Numerics.sp p) (Numerics.sp q)) h), gl g h p q l * gl g h r s l else 0
      · rw [if_neg k, if_neg (Ne.symm k)]
    simp only [Xt, this]; /-> ⊢ ((if r < p then 0 else if p < r then 2 * Xm g p q r s else Xm g p q r s) + if p < r then 0 else if r < p then 2 * Xm g p q r s else Xm g p q r s) = Xm g p q r s + Xm g p q r s -/ split_ifs <;> first | omega | ring
  simp only [L2, Fm, sub_mul, add_mul, sum_add_distrib, sum_sub_distrib] at a c d e f ⊢
  --> a : 0 ≤ co0 g + L1 nS (co1 g) (gam m) + ∑ p ∈ range nS, ∑ q ∈ range nS, ∑ r ∈ range nS, ∑ s ∈ range nS, co2 g p q r s * DD m p q r s
  --> c : 0 ≤ ∑ x ∈ range nS, ∑ x_1 ∈ range nS, ∑ x_2 ∈ range nS, ∑ x_3 ∈ range nS, Xt g x x_1 x_2 x_3 * DD m x x_1 x_2 x_3 - (∑ x ∈ range nS, ∑ x_1 ∈ range nS, ∑ x_2 ∈ range nS, ∑ x_3 ∈ range nS, co2 g x x_1 x_2 x_3 * DD m x x_1 x_2 x_3 + ∑ x ∈ range nS, ∑ x_1 ∈ range nS, ∑ x_2 ∈ range nS, ∑ x_3 ∈ range nS, co2 g x_1 x x_3 x_2 * DD m x x_1 x_2 x_3)
  --> d : ∑ x ∈ range nS, ∑ x_1 ∈ range nS, ∑ x_2 ∈ range nS, ∑ x_3 ∈ range nS, co2 g x_1 x x_3 x_2 * DD m x x_1 x_2 x_3 = ∑ p ∈ range nS, ∑ q ∈ range nS, ∑ r ∈ range nS, ∑ s ∈ range nS, co2 g p q r s * DD m p q r s
  --> e : ∑ x ∈ range nS, ∑ x_1 ∈ range nS, ∑ x_2 ∈ range nS, ∑ x_3 ∈ range nS, Xt g x_2 x_3 x x_1 * DD m x x_1 x_2 x_3 = ∑ p ∈ range nS, ∑ q ∈ range nS, ∑ r ∈ range nS, ∑ s ∈ range nS, Xt g p q r s * DD m p q r s
  --> ⊢ -co0 g ≤ L1 nS (oH g) (gam m) + (∑ p ∈ range nS, ∑ q ∈ range nS, ∑ r ∈ range nS, ∑ s ∈ range nS, Xm g p q r s * DD m p q r s) / 2
  linarith
theorem low (R : Rad.Facts) (S : Sos.Facts) (H : One.Facts) (E : Eri.Facts) (T : Two.Facts) (W : Low.Facts) {g} (hg : g < nG) : AtLeast (Mol (tG g)) (eL g) := by
  have reg : Regular (Mol (tG g)) := regular_molecule _ _ _
  rw [← reg.le_groundEnergy_iff, reg.le_groundEnergy_iff_states]
  --> ⊢ ∀ (ψ : (Fin 6 → Space) → ℝ), (Mol (tG g)).IsState ψ → eL g ≤ (Mol (tG g)).energy ψ
  rintro ψ ⟨h1, h2, hP, hn⟩
  --> ψ : (Fin 6 → Space) → ℝ;  h1 : ContDiff ℝ (↑⊤) ψ;  h2 : HasCompactSupport ψ
  --> hP : (Mol (tG g)).Allowed ψ;  hn : ∫ (x : Fin 6 → Space), ψ x ^ 2 = 1
  have hψ : Test ψ := ⟨h1, h2⟩
  clear h1 h2
  have tu := tUt R g; have wv := wVs R; have wm := reg.weight
  --> tu : Tempered (Ut g);  wv : Weight Vs;  wm : Weight (Mol (tG g)).potential
  obtain ⟨m, m1, m2⟩ := exists_spinOrbitals (N := 6) (up := 3) (n := 2*nS) (· % 2) (f := fun p => (So g (p/2)).1) (by omega) hP hψ.rapid hn (fun _ _ => (TS.t _).rapid)
    (psd_congr (W.2.2.1 g hg) fun i _ j _ => by simp [SpinOrbitals.δ, OO_eq E, ip_eq])
  --> m : SpinOrbitals (fun x => x % 2) (spinCount 6 3)
  --> m1 : ∀ p < 2 * nS, ∀ q < 2 * nS, p % 2 = q % 2 → m.γ p q = spinRdm₁ 3 ψ (p % 2) ↑(So g (p / 2)) ↑(So g (q / 2))
  --> m2 : ∀ p < 2 * nS, ∀ q < 2 * nS, ∀ r < 2 * nS, ∀ s < 2 * nS, p % 2 = r % 2 → q % 2 = s % 2 → m.Γ p q r s = spinRdm₂ 3 ψ (p % 2) (q % 2) ↑(So g (p / 2)) ↑(So g (q / 2)) ↑(So g (r / 2)) ↑(So g (s / 2))
  have ml {p} (h : p ∈ range nS) s : md p s < 2*nS := by rw [mem_range] at h; unfold md; /-> h : p < nS  ⊢ 2 * p + ↑s < 2 * nS -/ omega
  have mh p s : md p s / 2 = p := by unfold md; /-> ⊢ (2 * p + ↑s) / 2 = p -/ omega
  let G i := ∑ p ∈ range nS, ∑ q ∈ range nS, oH g p q * rdm₁ ψ i (So g p).1 (So g q).1
  let F i j := L2 nS (Xm g) fun p q r s => rdm₂ ψ i j (tp (So g p) (So g q)) (tp (So g r) (So g s))
  have cm (t : Finset (Fin 6)) (f : Fin 6 → ℕ → ℝ) : ∑ a ∈ t, ∑ i ∈ range nS, f a i = ∑ i ∈ range nS, ∑ a ∈ t, f a i := sum_comm
  have e1 : L1 nS (oH g) (gam m) = ∑ i, G i := by
    simp only [G, cm, ← mul_sum]
    --> ⊢ L1 nS (oH g) (gam m) = ∑ x ∈ range nS, ∑ x_1 ∈ range nS, oH g x x_1 * ∑ i, rdm₁ ψ i ↑(So g x) ↑(So g x_1)
    refine sum_congr rfl fun p hp => sum_congr rfl fun q hq => congrArg _ ?_
    --> p : ℕ;  hp : p ∈ range nS;  q : ℕ;  hq : q ∈ range nS
    --> ⊢ gam m p q = ∑ i, rdm₁ ψ i ↑(So g p) ↑(So g q)
    rw [sum_by_spin 3, sum_range]; refine sum_congr rfl fun s _ => ?_
    --> s : Fin 2;  x✝ : s ∈ univ
    --> ⊢ m.γ (md p s) (md q s) = ∑ i with spin 3 i = ↑s, rdm₁ ψ i ↑(So g p) ↑(So g q)
    rw [m1 _ (ml hp s) _ (ml hq s) (by simp only [md2])]; /-> ⊢ spinRdm₁ 3 ψ (md p s % 2) ↑(So g (md p s / 2)) ↑(So g (md q s / 2)) = … -/ simp only [mh, md2, spinRdm₁]
  have e2 : L2 nS (Xm g) (DD m) = ∑ i, ∑ j ∈ Iio i, (F i j + F j i) := by
    simp only [F, L2, ← sum_add_distrib, cm, ← mul_add, ← mul_sum]
    --> ⊢ ∑ p ∈ range nS, ∑ q ∈ range nS, ∑ r ∈ range nS, ∑ s ∈ range nS, Xm g p q r s * DD m p q r s = ∑ x ∈ range nS, ∑ x_1 ∈ range nS, ∑ x_2 ∈ range nS, ∑ x_3 ∈ range nS, Xm g x x_1 x_2 x_3 * ∑ i, ∑ i_1 < i, (rdm₂ ψ i i_1 (tp (So g x) (So g x_1)) (tp (So g x_2) (So g x_3)) + rdm₂ ψ i_1 i (tp (So g x) (So g x_1)) (tp (So g x_2) (So g x_3)))
    refine sum_congr rfl fun p hp => sum_congr rfl fun q hq => sum_congr rfl fun r hr => sum_congr rfl fun u hu => congrArg _ ?_
    --> p : ℕ;  hp : p ∈ range nS;  q : ℕ;  hq : q ∈ range nS;  r : ℕ;  hr : r ∈ range nS;  u : ℕ
    --> hu : u ∈ range nS
    --> ⊢ DD m p q r u = ∑ i, ∑ i_1 < i, (rdm₂ ψ i i_1 (tp (So g p) (So g q)) (tp (So g r) (So g u)) + rdm₂ ψ i_1 i (tp (So g p) (So g q)) (tp (So g r) (So g u)))
    rw [sum_pairs_by_spin 3 fun i j => rdm₂ ψ i j _ _]; simp only [sum_range]
    --> ⊢ DD m p q r u = ∑ i, ∑ i_1, ∑ i with spin 3 i = ↑i, ∑ j with spin 3 j = ↑i_1 ∧ j ≠ i, rdm₂ ψ i j (tp (So g p) (So g q)) (tp (So g r) (So g u))
    refine sum_congr rfl fun s _ => sum_congr rfl fun t _ => ?_
    --> s : Fin 2;  x✝¹ : s ∈ univ;  t : Fin 2;  x✝ : t ∈ univ
    --> ⊢ m.Γ (md p s) (md q t) (md r s) (md u t) = ∑ i with spin 3 i = ↑s, ∑ j with spin 3 j = ↑t ∧ j ≠ i, …
    rw [m2 _ (ml hp s) _ (ml hq t) _ (ml hr s) _ (ml hu t) (by simp only [md2]) (by simp only [md2])]; simp only [mh, md2]; /-> ⊢ spinRdm₂ 3 ψ ↑s ↑t ↑(So g p) ↑(So g q) ↑(So g r) ↑(So g u) = … -/ rfl
  have pb i j (n : i ≠ j) : F i j ≤ (∫ x, Vs ![x i, x j] * ψ x^2) + (QQ g i ψ + QQ g j ψ)/5 := by
    have he := injective_pair n
    --> he : Function.Injective ![i, j]
    have lq (a : Fin 2) : (several ![i,j] he).Lifts ψ (QQ g a) (QQ g (![i,j] a) ψ) := by
      have := (((lifts_gradSqOf hψ he a (Weight.const 1)).const_mul 0.49996).add (lifts_mean _ hψ.rapid (v := fun x : Config 2 => Ut g (x a)) (by fun_prop))).sub
        (Lifts.sum (range nS) fun p _ => Lifts.sum (range nS) fun q _ => (lifts_rdm₁ hψ.rapid he a (f := (So g p).1) (g := (So g q).1) (by fun_prop) (by fun_prop)).const_mul (oH g p q))
      simp only [one_mul] at this; exact this
    have := (Lifts.sum (range nS) fun p _ => Lifts.sum (range nS) fun q _ => Lifts.sum (range nS) fun r _ => Lifts.sum (range nS) fun s _ =>
      (lifts_overlaps (several ![i,j] he) hψ.rapid (f := tp (So g p) (So g q)) (g := tp (So g r) (So g s)) (by fun_prop) (by fun_prop)).const_mul (Xm g p q r s)).le
      ((lifts_mean _ hψ.rapid wv).add (((lq 0).add (lq 1)).div_const 5)) fun x => pairb R E T hg H (Slice.test _ hψ x)
    --> this : ∑ a ∈ range nS, ∑ a_1 ∈ range nS, ∑ a_2 ∈ range nS, ∑ a_3 ∈ range nS, Xm g a a_1 a_2 a_3 * (several ![i, j] he).rdm ψ (tp (So g a) (So g a_1)) (tp (So g a_2) (So g a_3)) ≤ (∫ (x : Fin 6 → Space), Vs ((several ![i, j] he).get x) * ψ x ^ 2) + (QQ g (![i, j] 0) ψ + QQ g (![i, j] 1) ψ) / 5
    simpa only [F, L2, pair_rdm, show ∀ x, (several ![i,j] he).get x = ![x i, x j] from pair_get i j, Matrix.cons_val] using this
  have p2 : ∑ i, ∑ j ∈ Iio i, (F i j + F j i) ≤ 2 * ∑ i, ∑ j ∈ Iio i, (∫ x, Vs ![x i, x j] * ψ x^2) + 2/5 * ∑ i, ∑ j ∈ Iio i, (QQ g i ψ + QQ g j ψ) := by
    simp only [mul_sum, ← sum_add_distrib]
    --> ⊢ ∑ i, ∑ j < i, (F i j + F j i) ≤ ∑ x, ∑ x_1 < x, ((2 * ∫ (x_2 : Fin 6 → Space), Vs ![x_2 x, x_2 x_1] * ψ x_2 ^ 2) + 2 / 5 * (QQ g x ψ + QQ g x_1 ψ))
    refine sum_le_sum fun i _ => sum_le_sum fun j hj => ?_
    --> i : Fin 6;  x✝ : i ∈ univ;  j : Fin 6;  hj : j ∈ Iio i
    --> ⊢ F i j + F j i ≤ (2 * ∫ (x : Fin 6 → Space), Vs ![x i, x j] * ψ x ^ 2) + 2 / 5 * (QQ g i ψ + QQ g j ψ)
    have a := pb i j (mem_Iio.1 hj).ne'; have b := pb j i (mem_Iio.1 hj).ne
    --> a : F i j ≤ (∫ (x : Fin 6 → Space), Vs ![x i, x j] * ψ x ^ 2) + (QQ g i ψ + QQ g j ψ) / 5
    --> b : F j i ≤ (∫ (x : Fin 6 → Space), Vs ![x j, x i] * ψ x ^ 2) + (QQ g j ψ + QQ g i ψ) / 5
    have (x : Config 6) : Vs ![x j, x i] = Vs ![x i, x j] := by simp [Vs, norm_sub_rev]
    simp only [this] at b; /-> b : F j i ≤ (∫ (x : Fin 6 → Space), Vs ![x i, x j] * ψ x ^ 2) + (QQ g j ψ + QQ g i ψ) / 5 -/ linarith
  rw [c15] at p2
  --> p2 : ∑ i, ∑ j < i, (F i j + F j i) ≤ … + 2 / 5 * (5 * ∑ i, QQ g i ψ)
  have iv (i j : Fin 6) : Integrable fun x : Config 6 => Vs ![x i, x j] * ψ x^2 := by
    have t : Tempered fun y : Config 6 => GS nV wC vA ‖y i - y j‖ := tempGS _ (vA0 R) (by fun_prop)
    have z {A : Config 6 → ℝ} (p : Tempered A) : Integrable fun x => (1/‖x i - x j‖ - A x) * ψ x^2 := by fun_prop
    exact z t
  have I1 i := integrable_finsetSum (Iio i) fun j _ => iv i j
  --> I1 : ∀ (i : Fin 6), Integrable (fun a => ∑ i_1 < i, Vs ![a i, a i_1] * ψ a ^ 2) volume
  have I2 := integrable_finsetSum univ fun i _ => I1 i
  --> I2 : Integrable (fun a => ∑ i, ∑ i_1 < i, Vs ![a i, a i_1] * ψ a ^ 2) volume
  have I3 i : Integrable fun x : Config 6 => Ut g (x i) * ψ x^2 - 0.0000056*(1/‖x i - cen g 0‖^2 * ψ x^2) - 0.0000042*(1/‖x i - cen g 1‖^2 * ψ x^2) := by fun_prop
  have I4 := integrable_finsetSum univ fun i _ => I3 i
  --> I4 : Integrable (fun a => ∑ i, (Ut g (a i) * ψ a ^ 2 - 56e-7 * (1 / ‖a i - cen g 0‖ ^ 2 * ψ a ^ 2) - 42e-7 * (1 / ‖a i - cen g 1‖ ^ 2 * ψ a ^ 2))) volume
  have I5 : Integrable fun x => cst g * ψ x^2 := by fun_prop
  have p3 := integral_mono_ae ((I4.add I2).add I5) (g := fun x => (Mol (tG g)).potential x * ψ x^2) (by fun_prop) (by
    --> ⊢ (((fun a => ∑ i, (Ut g (a i) * ψ a ^ 2 - 56e-7 * (1 / ‖a i - cen g 0‖ ^ 2 * ψ a ^ 2) - 42e-7 * (1 / ‖a i - cen g 1‖ ^ 2 * ψ a ^ 2))) + fun a => ∑ i, ∑ i_1 < i, Vs ![a i, a i_1] * ψ a ^ 2) + fun x => cst g * ψ x ^ 2) ≤ᵐ[volume] fun x => (Mol (tG g)).potential x * ψ x ^ 2
    filter_upwards [ae_all_iff.2 (ae_particle (N := 6) (volume.ae_ne (cen g 0))), ae_all_iff.2 (ae_particle (N := 6) (volume.ae_ne (cen g 1)))] with x a b
    --> x : Fin 6 → Space;  a : ∀ (i : Fin 6), x i ≠ cen g 0;  b : ∀ (i : Fin 6), x i ≠ cen g 1
    --> ⊢ … x ≤ (Mol (tG g)).potential x * ψ x ^ 2
    simpa only [Pi.add_apply, add_mul, sub_mul, sum_mul, mul_assoc] using mul_le_mul_of_nonneg_right (pot R (W.2.2.2.2.2.2.1 g hg) x a b) (sq_nonneg (ψ x)))
  --> p3 : ∫ (x : Fin 6 → Space), (((fun a => ∑ i, (Ut g (a i) * ψ a ^ 2 - 56e-7 * (1 / ‖a i - cen g 0‖ ^ 2 * ψ a ^ 2) - 42e-7 * (1 / ‖a i - cen g 1‖ ^ 2 * ψ a ^ 2))) + fun a => ∑ i, ∑ i_1 < i, Vs ![a i, a i_1] * ψ a ^ 2) + fun x => cst g * ψ x ^ 2) x ≤ ∫ (x : Fin 6 → Space), (Mol (tG g)).potential x * ψ x ^ 2
  rw [integral_add' (I4.add I2) I5, integral_add' I4 I2, integral_const_mul, hn, integral_finsetSum _ fun i _ => I3 i, integral_finsetSum _ fun i _ => I1 i] at p3
  --> p3 : ((∑ i, ∫ (a : Config 6), … - …) + ∑ i, ∫ (a : Config 6), …) + cst g * 1 ≤ …
  simp only [integral_finsetSum _ fun j _ => iv _ j] at p3
  --> p3 : (… + ∑ x, ∑ i < x, ∫ (a : Config 6), Vs ![a x, a i] * ψ a ^ 2) + cst g * 1 ≤ …
  have p4 i : QQ g i ψ + G i ≤ (∫ x, gradSqOf i ψ x)/(2*(Mol (tG g)).mass i) + ∫ x, (Ut g (x i) * ψ x^2 - 0.0000056*(1/‖x i - cen g 0‖^2 * ψ x^2) - 0.0000042*(1/‖x i - cen g 1‖^2 * ψ x^2)) := by
    simp (disch := fun_prop) only [integral_sub, integral_const_mul, QQ, G, Mol, molecule]
    have : 0 ≤ ∫ x, gradSqOf i ψ x := integral_nonneg fun x => by unfold gradSqOf; /-> x : Config 6  ⊢ 0 x ≤ ∑ k, pd (unitOf i k) ψ x ^ 2 -/ positivity
    linarith [hardy_nucleus hψ i (cen g 0), hardy_nucleus hψ i (cen g 1)]
  have p4 := sum_le_sum (s := univ) fun i _ => p4 i
  --> p4 : ∑ i, (QQ g i ψ + G i) ≤ ∑ i, (… + …)
  rw [sum_add_distrib, sum_add_distrib] at p4
  --> p4 : ∑ x, QQ g x ψ + ∑ x, G x ≤ ∑ x, (∫ (x_1 : Config 6), gradSqOf x ψ x_1) / (2 * (Mol (tG g)).mass x) + ∑ x, ∫ (x_1 : Fin 6 → Space), Ut g (x_1 x) * ψ x_1 ^ 2 - 56e-7 * (1 / ‖x_1 x - cen g 0‖ ^ 2 * ψ x_1 ^ 2) - 42e-7 * (1 / ‖x_1 x - cen g 1‖ ^ 2 * ψ x_1 ^ 2)
  rw [energy_eq wm hψ.trial, eL]
  --> ⊢ cst g - co0 g ≤ ∑ i, (∫ (x : Config 6), gradSqOf i ψ x) / (2 * (Mol (tG g)).mass i) + ∫ (x : Fin 6 → Space), (Mol (tG g)).potential x * ψ x ^ 2
  linarith [cert S W hg m]
end L
end
end

-- Module Up
def Up.Facts : Prop :=
  (∀ «k» : ℕ, «k» < (Numerics.«uN») → (∀ «i» : ℕ, «i» < (6 : ℕ) → (∀ «j» : ℕ, «j» < (6 : ℕ) → ((Numerics.«uA» «k» «i» «j») = (Numerics.«uA» «k» «j» «i»))))) ∧
  (∀ «k» : ℕ, «k» < (Numerics.«uN») → (Numerics.psd (6 : ℕ) fun «i» «j» : ℕ => ((Numerics.«uA» «k» «i» «j») - (if («i» = «j») then (0.000001 : ℝ) else (0 : ℝ))))) ∧
  (((∑ «a» ∈ Finset.range (Numerics.«uN»), (∑ «b» ∈ Finset.range (Numerics.«uN»), (((Numerics.«uC» «a») * (if («b» ≤ «a») then (Numerics.«uH» «a» «b») else (Numerics.«uH» «b» «a»))) * (Numerics.«uC» «b»))))) < (0 : ℝ)) ∧
  True
section
noncomputable section
namespace Up
open QM QM.ECG Numerics Finset
def S := molecule 6 3 [(4, !₂[0, 0, 0]), (3, !₂[0, 0, 4.92])]
lemma wS : Weight S.potential := (regular_molecule _ _ _).weight
def g (a : ℕ) := gauss (square 6 (uA a)) (points 6 (uS a))
lemma uI_eq {k : ℝ} (hk : 0 ≤ k) (z : ℝ) : uI k |z| = qm_avg_inv k (z^2) := by
  unfold uI
  --> ⊢ (if 1e-12 < |z| then erf (|z| / √k) / |z| else qm_avg_inv k (|z| ^ 2)) = qm_avg_inv k (z ^ 2)
  split_ifs with h
  --> h : 1e-12 < |z|  ⊢ erf (|z| / √k) / |z| = qm_avg_inv k (z ^ 2)
  · rw [show |z| / √k = (√k)⁻¹ * |z| by ring, ← softCoulomb_eq_erf _ (by linarith), softCoulomb_eq_boys, qm_avg_inv,
      inv_pow, Real.sq_sqrt hk, sq_abs, Real.sqrt_mul Real.pi_pos.le]
    --> ⊢ 2 * (√k)⁻¹ / √Real.pi * boys 0 (k⁻¹ * z ^ 2) = 2 / (√Real.pi * √k) * boys 0 (z ^ 2 / k)
    congr 1
    --> ⊢ 2 * (√k)⁻¹ / √Real.pi = 2 / (√Real.pi * √k)
    · ring
    --> ⊢ boys 0 (k⁻¹ * z ^ 2) = boys 0 (z ^ 2 / k)
    · congr 1; /-> ⊢ k⁻¹ * z ^ 2 = z ^ 2 / k -/ ring
  --> h : ¬1e-12 < |z|  ⊢ qm_avg_inv k (|z| ^ 2) = qm_avg_inv k (z ^ 2)
  · simp
lemma sumIio (i : Fin 6) (f : ℕ → ℝ) : ∑ j ∈ range i, f j = ∑ j ∈ Iio i, f j := by
  rw [← Nat.Iio_eq_range, ← Fin.map_valEmbedding_Iio, sum_map]; rfl
lemma el {a b : ℕ} (p : ℕ) (ha : (square 6 (uA a)).PosDef) (hb : (square 6 (uA b)).PosDef) :
    form S (g a) (fun x => g b (x ∘ (spinPerm 6 3 p).symm)) + 21.9559 * ∫ x, g a x * g b (x ∘ (spinPerm 6 3 p).symm) = uEl a b p := by
  obtain ⟨hB, e⟩ := permute_tables hb (q := uP p) (spinPerm_val (up := 3) p) (uS b)
  --> hB : (square 6 fun i j => uA b (uP p i) (uP p j)).PosDef
  --> e : ∀ (x : Fin 6 → Space), gauss (square 6 (uA b)) (points 6 (uS b)) (x ∘ ⇑(Equiv.symm (spinPerm 6 3 p))) = gauss (square 6 fun i j => uA b (uP p i) (uP p j)) (points 6 fun i => uS b (uP p i)) x
  simp only [g, e]
  --> ⊢ (form S (gauss (square 6 (uA a)) (points 6 (uS a))) fun x => gauss (square 6 fun i j => uA b (uP p i) (uP p j)) (points 6 fun i => uS b (uP p i)) x) + 21.9559 * ∫ (x : Config 6), gauss (square 6 (uA a)) (points 6 (uS a)) x * gauss (square 6 fun i j => uA b (uP p i) (uP p j)) (points 6 fun i => uS b (uP p i)) x = uEl a b p
  rw [form_gauss wS ha hB, integral_gauss_mul ha hB]
  unfold uEl
  extract_lets C0 C1 C2 C3 C4 C5 C6 y m u ov
  --> C0 C1 C2 C3 C4 C5 C6 : ℕ → ℕ → ℝ;  y m u : ℕ → ℝ;  ov : ℝ  ⊢ (long)
  obtain ⟨h1, h2, h3, h4⟩ := of_tables ha hB (uS a) (fun i => uS b (uP p i)) C0 C6 (fun i k => if k = 2 then m i else 0) rfl rfl (by
    --> ⊢ (fun i k => if k = 2 then m i else 0) = fun i k => ∑ j ∈ range 6, C6 i j * ∑ l ∈ range 6, (uA a j l * uS a l k + uA b (uP p j) (uP p l) * uS b (uP p l) k)
    ext i k; /-> i k : ℕ  ⊢ (if k = 2 then m i else 0) = … -/ by_cases h : k = 2 <;> simp [uS, h, m, y])
  --> h1 : (square 6 (uA a) + square 6 fun i j => uA b (uP p i) (uP p j))⁻¹ = square 6 C6
  --> h2 : centre (square 6 (uA a)) (square 6 fun i j => uA b (uP p i) (uP p j)) (points 6 (uS a)) (points 6 fun i => uS b (uP p i)) = points 6 fun i k => if k = 2 then m i else 0
  --> h3 : overlap (square 6 (uA a)) (square 6 fun i j => uA b (uP p i) (uP p j)) (points 6 (uS a)) (points 6 fun i => uS b (uP p i)) = Real.exp (∑ i ∈ range 6, ∑ k ∈ range 3, (uS a i k - uS b (uP p i) k) * ∑ j ∈ range 6, uA a i j * ((if k = 2 then m j else 0) - uS a j k)) * √(Real.pi ^ 6 / ∏ k ∈ range 6, eliminate C0 k k k) ^ 3
  --> h4 : ∀ (i : Fin 6), kineticRatio (square 6 (uA a)) (square 6 fun i j => uA b (uP p i) (uP p j)) (points 6 (uS a)) (points 6 fun i => uS b (uP p i)) i = 3 * ∑ j ∈ range 6, uA a (↑i) j * ∑ l ∈ range 6, C6 j l * uA b (uP p ↑i) (uP p l) - 2 * ∑ k ∈ range 3, (∑ j ∈ range 6, uA a (↑i) j * ((if k = 2 then m j else 0) - uS a j k)) ^ 2
  --> ⊢ (long)
  have hK := (ha.add hB).inv
  --> hK : (square 6 (uA a) + square 6 fun i j => uA b (uP p i) (uP p j))⁻¹.PosDef  ⊢ (long)
  rw [h1] at hK
  --> hK : (square 6 C6).PosDef  ⊢ (long)
  have hd : ∏ k ∈ range 6, eliminate C0 k k k = C0 0 0 * C1 1 1 * C2 2 2 * C3 3 3 * C4 4 4 * C5 5 5 := by
    simp only [prod_range_succ, prod_range_zero, one_mul]; /-> ⊢ eliminate C0 0 0 0 * eliminate C0 1 1 1 * eliminate C0 2 2 2 * eliminate C0 3 3 3 * eliminate C0 4 4 4 * eliminate C0 5 5 5 = … -/ rfl
  clear_value m C6
  have s3 (f : ℕ → ℝ) : ∑ k ∈ range 3, f k = f 0 + f 1 + f 2 := by simp [sum_range_succ]
  rw [h1, h2, mul_comm (21.9559:ℝ), ← mul_add, h3, hd]
  congr 1
  --> ⊢ Real.exp (∑ i ∈ range 6, ∑ k ∈ range 3, (uS a i k - uS b (uP p i) k) * ∑ j ∈ range 6, uA a i j * ((if k = 2 then m j else 0) - uS a j k)) * √(Real.pi ^ 6 / (C0 0 0 * C1 1 1 * C2 2 2 * C3 3 3 * C4 4 4 * C5 5 5)) ^ 3 = ov
  · simp [ov, s3, uS, u]
  congr 2
  --> ⊢ ∑ i, kineticRatio (square 6 (uA a)) … (points 6 (uS a)) (points 6 fun i => uS b (uP p i)) i / S.mass i = ∑ i ∈ range 6, (3 * ∑ j ∈ range 6, uA a i j * ∑ l ∈ range 6, C6 j l * uA b (uP p i) (uP p l) - 2 * u i ^ 2)
  · rw [sum_range]; refine sum_congr rfl fun i _ => ?_
    --> i : Fin 6;  x✝ : i ∈ univ
    --> ⊢ … = 3 * ∑ j ∈ range 6, uA a (↑i) j * ∑ l ∈ range 6, C6 j l * uA b (uP p ↑i) (uP p l) - 2 * u ↑i ^ 2
    rw [h4]; /-> ⊢ (… - 2 * ∑ k ∈ range 3, (∑ j ∈ range 6, uA a (↑i) j * ((if k = 2 then m j else 0) - uS a j k)) ^ 2) / S.mass i = 3 * ∑ j ∈ range 6, uA a (↑i) j * ∑ l ∈ range 6, C6 j l * uA b (uP p ↑i) (uP p l) - 2 * u ↑i ^ 2 -/ simp [s3, uS, u, S, molecule]
  --> ⊢ avg (square 6 C6) (points 6 fun i k => if k = 2 then m i else 0) S.potential = ∑ i ∈ range 6, (∑ j ∈ range i, uI (C6 i i - C6 i j - C6 j i + C6 j j) |m i - m j| - (4 * uI (C6 i i) |m i| + 3 * uI (C6 i i) |m i - 4.92|)) + 12 / 4.92
  rw [S, avg_molecule hK, sum_range]
  congr 1
  · refine sum_congr rfl fun i _ => ?_
    --> i : Fin 6;  x✝ : i ∈ univ  ⊢ (long)
    have : 0 ≤ C6 i i := (hK.diag_pos (i := i)).le
    rw [sumIio, uI_eq this, uI_eq this]
    congr 1
    --> ⊢ ∑ j < i, qm_avg_inv (square 6 C6 i i - square 6 C6 i j - square 6 C6 j i + square 6 C6 j j) (‖points 6 (fun i k => if k = 2 then m i else 0) i - points 6 (fun i k => if k = 2 then m i else 0) j‖ ^ 2) = ∑ j < i, uI (C6 ↑i ↑i - C6 ↑i ↑j - C6 ↑j ↑i + C6 ↑j ↑j) |m ↑i - m ↑j|
    · refine sum_congr rfl fun j _ => ?_
      --> j : Fin 6;  x✝ : j ∈ Iio i
      --> ⊢ qm_avg_inv (square 6 C6 i i - square 6 C6 i j - square 6 C6 j i + square 6 C6 j j) (‖points 6 (fun i k => if k = 2 then m i else 0) i - points 6 (fun i k => if k = 2 then m i else 0) j‖ ^ 2) = uI (C6 ↑i ↑i - C6 ↑i ↑j - C6 ↑j ↑i + C6 ↑j ↑j) |m ↑i - m ↑j|
      rw [uI_eq]
      --> ⊢ … = qm_avg_inv … ((m ↑i - m ↑j) ^ 2)
      · simp [square, EuclideanSpace.real_norm_sq_eq, Fin.sum_univ_three, points]
      --> ⊢ 0 ≤ C6 ↑i ↑i - C6 ↑i ↑j - C6 ↑j ↑i + C6 ↑j ↑j
      have := hK.posSemidef.dotProduct_mulVec_nonneg (Pi.single i 1 - Pi.single j 1)
      --> this : 0 ≤ star (Pi.single i 1 - Pi.single j 1) ⬝ᵥ (square 6 C6).mulVec (Pi.single i 1 - Pi.single j 1)
      simp [Matrix.mulVec_sub, square] at this
      --> this : C6 ↑i ↑j ≤ C6 ↑i ↑i - C6 ↑j ↑i + C6 ↑j ↑j
      linarith
    --> ⊢ (List.map (fun n => n.1 * qm_avg_inv (square 6 C6 i i) (‖points 6 (fun i k => if k = 2 then m i else 0) i - n.2‖ ^ 2)) [(4, !₂[0, 0, 0]), (3, !₂[0, 0, 4.92])]).sum = 4 * qm_avg_inv (C6 ↑i ↑i) (m ↑i ^ 2) + 3 * qm_avg_inv (C6 ↑i ↑i) ((m ↑i - 4.92) ^ 2)
    · simp [square, EuclideanSpace.real_norm_sq_eq, Fin.sum_univ_three, points]
  --> ⊢ nuclearRepulsion [(4, !₂[0, 0, 0]), (3, !₂[0, 0, 4.92])] = 12 / 4.92
  · simp [nuclearRepulsion, EuclideanSpace.norm_eq, Fin.sum_univ_three]
    --> ⊢ 4 * 3 / √(4.92 ^ 2) = 12 / 4.92
    norm_num
theorem upper (h : Up.Facts) : curve 4.92 < -21.9559 := by
  obtain ⟨h1, h2, h3, -⟩ := h
  --> h1 : ∀ k < uN, ∀ i < 6, ∀ j < 6, uA k i j = uA k j i
  --> h2 : ∀ k < uN, psd 6 fun i j => uA k i j - if i = j then 1e-6 else 0
  --> h3 : ∑ a ∈ range uN, ∑ b ∈ range uN, (uC a * if b ≤ a then uH a b else uH b a) * uC b < 0
  have pd a (ha : a ∈ range uN) : (square 6 (uA a)).PosDef := posDef_square (by norm_num) (h1 a (mem_range.1 ha)) (h2 a (mem_range.1 ha))
  have tg a (ha : a ∈ range uN) : Trial (g a) := trial_gauss (pd a ha) _
  have ta a ha := trial_antisym 3 (tg a ha)
  --> ta : ∀ a ∈ range uN, Trial (antisym 3 (g a))
  have e a (ha : a ∈ range uN) b (hb : b ∈ range uN) (l : b ≤ a) : form S (antisym 3 (g a)) (antisym 3 (g b)) + 21.9559 * ∫ x, antisym 3 (g a) x * antisym 3 (g b) x = 36 * uH a b := by
    have : qm_perms 6 3 = 36 := by simp [qm_perms, qm_choices]
    rw [form_antisym wS (fun _ _ => rfl) (fun _ _ => molecule_potential_comp _ _ _) (tg a ha) (tg b hb), integral_antisym (tg a ha).memLp (tg b hb).memLp, this, uH, if_pos l]
    --> ⊢ (↑36 * ∑ p ∈ range 36, qm_perm_sign 6 3 p * form S (g a) fun x => g b (x ∘ ⇑(Equiv.symm (spinPerm 6 3 p)))) + 21.9559 * (↑36 * ∑ p ∈ range 36, qm_perm_sign 6 3 p * ∫ (x : Config 6), g a x * g b (x ∘ ⇑(Equiv.symm (spinPerm 6 3 p)))) = 36 * ∑ p ∈ range 36, qm_perm_sign 6 3 p * uEl a b p
    simp only [← el _ (pd a ha) (pd b hb), mul_sum, ← sum_add_distrib]
    exact sum_congr rfl fun _ _ => by push_cast; /-> x✝ : x✝¹ ∈ range 36  ⊢ 36 * (qm_perm_sign 6 3 x✝¹ * form S (g a) fun x => g b (x ∘ ⇑(Equiv.symm (spinPerm 6 3 x✝¹)))) + 21.9559 * (36 * (qm_perm_sign 6 3 x✝¹ * ∫ (x : Config 6), g a x * g b (x ∘ ⇑(Equiv.symm (spinPerm 6 3 x✝¹))))) = 36 * (qm_perm_sign 6 3 x✝¹ * ((form S (g a) fun x => g b (x ∘ ⇑(Equiv.symm (spinPerm 6 3 x✝¹)))) + 21.9559 * ∫ (x : Config 6), g a x * g b (x ∘ ⇑(Equiv.symm (spinPerm 6 3 x✝¹))))) -/ ring
  refine (regular_molecule _ _ _).groundEnergy_lt (φ := fun x => ∑ a ∈ range uN, uC a * antisym 3 (g a) x) ((smoothable_pauli 3).admits ?_ ?_) ?_
  --> ⊢ Trial fun x => ∑ a ∈ range uN, uC a * antisym 3 (g a) x
  · exact Trial.sum _ fun a ha => by have := ta a ha; /-> a : ℕ;  ha : a ∈ range uN;  this : Trial (antisym 3 (g a))  ⊢ Trial fun x => uC a * antisym 3 (g a) x -/ fun_prop
  --> ⊢ Pauli 3 fun x => ∑ a ∈ range uN, uC a * antisym 3 (g a) x
  · intro i j a b x; /-> i j : Fin 6;  a : i ≠ j;  b : ↑i < 3 ↔ ↑j < 3;  x : Fin 6 → Space  ⊢ (fun x => …) (x ∘ ⇑(Equiv.swap i j)) = -(fun x => ∑ a ∈ range uN, uC a * antisym 3 (g a) x) x -/ simp [pauli_antisym 3 _ i j a b x]
  --> ⊢ ((molecule 6 3 [(4, !₂[0, 0, 0]), (3, !₂[0, 0, 4.92])]).energy fun x => ∑ a ∈ range uN, uC a * antisym 3 (g a) x) < -21.9559 * ∫ (x : Config 6), (∑ a ∈ range uN, uC a * antisym 3 (g a) x) ^ 2
  change S.energy _ < _
  --> ⊢ (S.energy …) < …
  simp only [sq]
  --> ⊢ … < -21.9559 * ∫ (x : Config 6), … * ∑ a ∈ range uN, uC a * antisym 3 (g a) x
  rw [← form_self, form_sum_sum wS _ _ _ _ ta ta, integral_sum_mul_sum _ _ _ _ fun a ha b hb => by have := ta a ha; have := ta b hb; fun_prop, ← sub_neg]
  --> ⊢ ∑ i ∈ range uN, ∑ j ∈ range uN, uC i * form S (antisym 3 (g i)) (antisym 3 (g j)) * uC j - -21.9559 * ∑ i ∈ range uN, ∑ j ∈ range uN, (uC i * ∫ (x : Config 6), antisym 3 (g i) x * antisym 3 (g j) x) * uC j < 0
  refine lt_of_eq_of_lt ?_ (mul_neg_of_pos_of_neg (by norm_num : (0:ℝ) < 36) h3)
  --> ⊢ … = 36 * ∑ a ∈ range uN, ∑ b ∈ range uN, (uC a * if b ≤ a then uH a b else uH b a) * uC b
  simp only [mul_sum, ← sum_sub_distrib]
  --> ⊢ ∑ x ∈ range uN, ∑ x_1 ∈ range uN, (uC x * form S (antisym 3 (g x)) (antisym 3 (g x_1)) * uC x_1 - -21.9559 * ((uC x * ∫ (x_2 : Config 6), antisym 3 (g x) x_2 * antisym 3 (g x_1) x_2) * uC x_1)) = ∑ x ∈ range uN, ∑ i ∈ range uN, 36 * ((uC x * if i ≤ x then uH x i else uH i x) * uC i)
  refine sum_congr rfl fun a ha => sum_congr rfl fun b hb => ?_
  --> a : ℕ;  ha : a ∈ range uN;  b : ℕ;  hb : b ∈ range uN
  --> ⊢ uC a * form S (antisym 3 (g a)) (antisym 3 (g b)) * uC b - -21.9559 * ((uC a * ∫ (x : Config 6), antisym 3 (g a) x * antisym 3 (g b) x) * uC b) = 36 * ((uC a * if b ≤ a then uH a b else uH b a) * uC b)
  split_ifs with l
  --> l : b ≤ a  ⊢ … = 36 * (uC a * uH a b * uC b)
  · linear_combination uC a * uC b * e a ha b hb l
  --> l : ¬b ≤ a  ⊢ … = 36 * (uC a * uH b a * uC b)
  · have := e b hb a ha (by omega)
    --> this : form S (antisym 3 (g b)) (antisym 3 (g a)) + 21.9559 * ∫ (x : Config 6), antisym 3 (g b) x * antisym 3 (g a) x = 36 * uH b a
    rw [form_comm] at this; simp only [mul_comm (antisym 3 (g b) _)] at this
    --> this : form S (antisym 3 (g a)) (antisym 3 (g b)) + 21.9559 * ∫ (x : Config 6), antisym 3 (g a) x * antisym 3 (g b) x = 36 * uH b a
    linear_combination uC a * uC b * this
end Up
end
end

-- Module Main
def Main.Facts : Prop :=
  (((Numerics.«tG» (0 : ℕ)) ≤ (4.3 : ℝ)) ∧ (((6.5 : ℝ) ≤ (Numerics.«tG» (7 : ℕ))) ∧ (∀ «g» : ℕ, «g» < (7 : ℕ) → (((Numerics.«tG» «g») < (Numerics.«tG» («g» + (1 : ℕ)))) ∧ ((((Numerics.«eY» («g» + (1 : ℕ))) - (Numerics.«eY» «g»)) ^ (2 : ℕ)) ≤ ((((-(4 : ℝ)) * Numerics.«eB0») * ((Numerics.«tG» («g» + (1 : ℕ))) - (Numerics.«tG» «g»))) * (((Numerics.«eY» «g») * (Numerics.«tG» («g» + (1 : ℕ)))) - ((Numerics.«eY» («g» + (1 : ℕ))) * (Numerics.«tG» «g»))))))))) ∧
  True
theorem Facts.Rad (h : _root_.Facts) : Rad.Facts := …  -- left out, as it's much like another proof
theorem Facts.Sos (h : _root_.Facts) : Sos.Facts :=
  ⟨h.2.2.2.2.2.2.2.2.1, h.2.2.2.2.2.2.2.2.2.1, h.2.2.2.2.2.2.2.2.2.2.1, trivial⟩
theorem Facts.One (h : _root_.Facts) : One.Facts := …  -- left out, as it's much like another proof
theorem Facts.Eri (h : _root_.Facts) : Eri.Facts :=
  ⟨h.2.2.2.2.2.2.2.2.2.2.2.2.2.2.2.2.1, h.2.2.2.2.2.2.2.2.2.2.2.2.2.2.2.2.2.1, trivial⟩
theorem Facts.Two (h : _root_.Facts) : Two.Facts := …  -- left out, as it's much like another proof
theorem Facts.Low (h : _root_.Facts) : Low.Facts :=
  ⟨h.2.2.2.2.2.2.2.2.2.2.2.2.2.2.2.2.2.2.2.2.2.2.1, h.2.2.2.2.2.2.2.2.2.2.2.2.2.2.2.2.2.2.2.2.2.2.2.1, h.2.2.2.2.2.2.2.2.2.2.2.2.2.2.2.2.2.2.2.2.2.2.2.2.1, h.2.2.2.2.2.2.2.2.2.2.2.2.2.2.2.2.2.2.2.2.2.2.2.2.2.1, h.2.2.2.2.2.2.2.2.2.2.2.2.2.2.2.2.2.2.2.2.2.2.2.2.2.2.1, h.2.2.2.2.2.2.2.2.2.2.2.2.2.2.2.2.2.2.2.2.2.2.2.2.2.2.2.1, h.2.2.2.2.2.2.2.2.2.2.2.2.2.2.2.2.2.2.2.2.2.2.2.2.2.2.2.2.1, trivial⟩
theorem Facts.Up (h : _root_.Facts) : Up.Facts := …  -- left out, as it's much like another proof
theorem Facts.Main (h : _root_.Facts) : Main.Facts :=
  ⟨h.2.2.2.2.2.2.2.2.2.2.2.2.2.2.2.2.2.2.2.2.2.2.2.2.2.2.2.2.2.2.2.2.1, trivial⟩
section
namespace L
open QM Numerics Finset
lemma scale {a t e : ℝ} (ha : 0 < a) (ht : 0 < t) (h : AtLeast (Mol a) e) {ψ} (hψ : Test ψ) (hP : Pauli 3 ψ) :
    e*a^2 * ∫ x, ψ x^2 ≤ t^2 * (∑ i, (∫ x, gradSqOf i ψ x)/2) + a*t * ∫ x, (Mol t).potential x * ψ x^2 := by
  obtain ⟨s, hs, rfl⟩ : ∃ s, 0 < s ∧ t = s*a := ⟨t/a, by positivity, by field_simp⟩
  --> ⊢ … ≤ (s * a) ^ 2 * … + a * (s * a) * ∫ (x : Fin 6 → Space), (Mol (s * a)).potential x * ψ x ^ 2
  have S := similarity (N := 6) (LinearIsometryEquiv.refl ℝ Space) 0 hs
  simp only [LinearIsometryEquiv.coe_refl, id, add_zero] at S
  --> S : ∀ (ψ : Config 6 → ℝ), (∫ (x : Config 6), ψ fun i => s • x i) = (∫ (x : Config 6), ψ x) / s ^ (6 * 3) ∧ (Test ψ → Test fun x => ψ fun i => s • x i) ∧ ∀ (j : Fin 6) (x : Config 6), gradSqOf j (fun x => ψ fun i => s • x i) x = s ^ 2 * gradSqOf j ψ fun i => s • x i
  have T := (S ψ).2.1 hψ
  --> T : Test fun x => ψ fun i => s • x i
  have := h _ T fun i j p q x => hP i j p q fun i => s • x i
  --> this : e * ∫ (x : Fin 6 → Space), (ψ fun i => s • x i) ^ 2 ≤ (Mol a).energy fun x => ψ fun i => s • x i
  have V x : (Mol a).potential x = s * (Mol (s*a)).potential fun i => s • x i := by
    have p (y : Space) (b : ℝ) : ‖s • y - !₂[0,0,s*b]‖ = s*‖y - !₂[0,0,b]‖ := by
      rw [← norm_smul_of_nonneg hs.le]; congr 1; ext k; /-> k : Fin 3  ⊢ (s • y - !₂[0, 0, s * b]).ofLp k = (s • (y - !₂[0, 0, b])).ofLp k -/ fin_cases k <;> simp [mul_sub]
    have q y := p y 0
    --> q : ∀ (y : Space), ‖s • y - !₂[0, 0, s * 0]‖ = s * ‖y - !₂[0, 0, 0]‖
    have r (u v : ℝ) : s*(u/(s*v)) = u/v := by rw [← mul_div_assoc, mul_div_mul_left _ _ hs.ne']
    simp only [mul_zero] at q
    --> q : ∀ (y : Space), ‖s • y - !₂[0, 0, 0]‖ = s * ‖y - !₂[0, 0, 0]‖
    simp only [Mol_pot ha, Mol_pot ht, p, q, ← smul_sub, norm_smul_of_nonneg hs.le, mul_add, mul_sub, mul_sum, r]
  rw [energy_eq (S := Mol a) (regular_molecule _ _ _).weight T.trial] at this
  --> this : … ≤ ∑ i, (∫ (x : Config 6), gradSqOf i (fun x => ψ fun i => s • x i) x) / (2 * (Mol a).mass i) + ∫ (x : Fin 6 → Space), (Mol a).potential x * (ψ fun i => s • x i) ^ 2
  simp only [V, (S ψ).2.2, mul_assoc, integral_const_mul, (S fun x => ψ x^2).1, (S (gradSqOf _ ψ)).1, (S fun x => (Mol (s*a)).potential x * ψ x^2).1, show ∀ i, (Mol a).mass i = 1 from fun _ => rfl, ← sum_div, ← mul_sum] at this ⊢
  --> this : e * ((∫ (x : Config 6), ψ x ^ 2) / s ^ (6 * 3)) ≤ s ^ 2 * ((∑ i, ∫ (x : Config 6), gradSqOf i ψ x) / s ^ (6 * 3)) / (2 * 1) + s * ((∫ (x : Config 6), (Mol (s * a)).potential x * ψ x ^ 2) / s ^ (6 * 3))
  --> ⊢ e * (a ^ 2 * ∫ (x : Fin 6 → Space), ψ x ^ 2) ≤ (s * a) ^ 2 * ((∑ i, ∫ (x : Config 6), gradSqOf i ψ x) / 2) + a * (s * (a * …))
  have k := mul_le_mul_of_nonneg_left this (show 0 ≤ a^2*s^(6*3) by positivity)
  --> k : a ^ 2 * s ^ (6 * 3) * (e * ((∫ (x : Config 6), ψ x ^ 2) / s ^ (6 * 3))) ≤ a ^ 2 * s ^ (6 * 3) * (s ^ 2 * ((∑ i, ∫ (x : Config 6), gradSqOf i ψ x) / s ^ (6 * 3)) / (2 * 1) + s * ((∫ (x : Config 6), (Mol (s * a)).potential x * ψ x ^ 2) / s ^ (6 * 3)))
  refine le_of_eq_of_le ?_ (k.trans_eq ?_) <;> field_simp
lemma lower (M : Main.Facts) (t0 : ∀ g < nG, 0 < tG g) (h : ∀ g < nG, AtLeast (Mol (tG g)) (eL g)) {t} (ht : t ∈ Set.Icc (4.3:ℝ) 6.5) : eB0 ≤ curve t := by
  obtain ⟨g, hg, l, u⟩ := exists_mesh_cell tG (m := 7) (by omega) ⟨M.1.1.trans ht.1, ht.2.trans M.1.2.1⟩
  --> g : ℕ;  hg : g < 7;  l : tG g ≤ t;  u : t ≤ tG (g + 1)
  obtain ⟨o, d⟩ := M.1.2.2 g hg
  --> o : tG g < tG (g + 1)
  --> d : (eY (g + 1) - eY g) ^ 2 ≤ -4 * eB0 * (tG (g + 1) - tG g) * (eY g * tG (g + 1) - eY (g + 1) * tG g)
  have p : 0 < t := by linarith [ht.1]
  refine (regular_molecule _ _ _).le_groundEnergy_iff_states.2 fun ψ ⟨h1, h2, hP, hn⟩ => ?_
  --> ψ : (Fin 6 → Space) → ℝ;  x✝ : (molecule 6 3 [(4, !₂[0, 0, 0]), (3, !₂[0, 0, t])]).IsState ψ
  --> h1 : ContDiff ℝ (↑⊤) ψ;  h2 : HasCompactSupport ψ
  --> hP : (molecule 6 3 [(4, !₂[0, 0, 0]), (3, !₂[0, 0, t])]).Allowed ψ
  --> hn : ∫ (x : Fin 6 → Space), ψ x ^ 2 = 1
  --> ⊢ eB0 ≤ (molecule 6 3 [(4, !₂[0, 0, 0]), (3, !₂[0, 0, t])]).energy ψ
  have T : Test ψ := ⟨h1, h2⟩
  have S k hk := scale (t0 k hk) p (h k hk) T hP
  --> S : ∀ k < nG, eL k * tG k ^ 2 * ∫ (x : Fin 6 → Space), ψ x ^ 2 ≤ t ^ 2 * ∑ i, (∫ (x : Config 6), gradSqOf i ψ x) / 2 + tG k * t * ∫ (x : Fin 6 → Space), (Mol t).potential x * ψ x ^ 2
  have a := mul_le_mul_of_nonneg_left (S g (by unfold nG; omega)) (sub_nonneg.2 u)
  --> a : (tG (g + 1) - t) * (eL g * tG g ^ 2 * ∫ (x : Fin 6 → Space), ψ x ^ 2) ≤ (tG (g + 1) - t) * (t ^ 2 * ∑ i, (∫ (x : Config 6), gradSqOf i ψ x) / 2 + tG g * t * ∫ (x : Fin 6 → Space), (Mol t).potential x * ψ x ^ 2)
  have b := mul_le_mul_of_nonneg_left (S (g+1) (by unfold nG; omega)) (sub_nonneg.2 l)
  --> b : (t - tG g) * (eL (g + 1) * tG (g + 1) ^ 2 * ∫ (x : Fin 6 → Space), ψ x ^ 2) ≤ (t - tG g) * (t ^ 2 * ∑ i, (∫ (x : Config 6), gradSqOf i ψ x) / 2 + tG (g + 1) * t * ∫ (x : Fin 6 → Space), (Mol t).potential x * ψ x ^ 2)
  change _ ≤ (Mol t).energy ψ
  --> ⊢ eB0 ≤ (Mol t).energy ψ
  rw [energy_eq (S := Mol t) (regular_molecule _ _ _).weight T.trial]
  --> ⊢ eB0 ≤ ∑ i, (∫ (x : Config 6), gradSqOf i ψ x) / (2 * (Mol t).mass i) + ∫ (x : Fin 6 → Space), (Mol t).potential x * ψ x ^ 2
  simp only [hn, mul_one, show ∀ i, (Mol t).mass i = 1 from fun _ => rfl, ← eY.eq_1] at a b ⊢
  --> a : (tG (g + 1) - t) * eY g ≤ …;  b : (t - tG g) * eY (g + 1) ≤ …
  --> ⊢ eB0 ≤ ∑ x, (∫ (x_1 : Config 6), gradSqOf x ψ x_1) / 2 + ∫ (x : Fin 6 → Space), (Mol t).potential x * ψ x ^ 2
  have o := sub_pos.2 o
  --> o : 0 < tG (g + 1) - tG g
  have n : 0 < -eB0 := by norm_num [eB0]
  have q : eB0*t^2*(tG (g+1)-tG g) ≤ (tG (g+1)-t)*eY g + (t-tG g)*eY (g+1) :=
    le_of_mul_le_mul_left (by linarith [sq_nonneg (-2*eB0*(tG (g+1)-tG g)*t + (eY (g+1)-eY g))]) (mul_pos n o)
  exact le_of_mul_le_mul_left (by linarith) (mul_pos (pow_pos p 2) o)
end L

theorem main : Facts → Claim (-22.0734) ∧ ¬Claim (-21.9559) := fun h => by
  --> ⊢ Claim (-22.0734) ∧ ¬Claim (-21.9559)
  have l : ∀ y ∈ curve '' Set.Icc 4.3 6.5, Numerics.eB0 ≤ y := by
    rintro _ ⟨t, ht, rfl⟩
    --> t : ℝ;  ht : t ∈ Set.Icc 4.3 6.5  ⊢ Numerics.eB0 ≤ curve t
    exact L.lower h.Main h.Low.2.2.2.2.2.2.1 (fun g hg => L.low h.Rad h.Sos h.One h.Eri h.Two h.Low hg) ht
  have m : curve 4.92 ∈ curve '' Set.Icc 4.3 6.5 := ⟨4.92, by norm_num, rfl⟩
  exact ⟨le_csInf ⟨_, m⟩ l, not_le.2 ((csInf_le ⟨_, l⟩ m).trans_lt (Up.upper h.Up))⟩
end
```
